# NH⁵⁺: excitation energy: bounds proved in Lean

## Problem

I want rigorous lower and upper bounds on an excitation energy, in hartree, of NH⁵⁺ with its nuclei 1.4 bohr apart. It is the lowest energy among states with the symmetry ²Σ⁻ (total spin 1/2, orbital angular momentum 0 about the axis, odd under reflection in a plane that contains the axis), minus the lowest among states with the symmetry ²Σ⁺ (total spin 1/2, orbital angular momentum 0 about the axis, even under reflection in a plane that contains the axis). The Hamiltonian is the nonrelativistic Coulomb one, with fixed point nuclei, and the energy includes their repulsion. The Lean file below gives their positions in bohr.

## Result

The exact value is between 16.1428732 and 16.2139271. The bounds differ by 0.44% of the upper one.

## The claim in Lean 4

```lean
import Mathlib

open MeasureTheory

abbrev Space := EuclideanSpace ℝ (Fin 3)

/-- `N` quantum particles: their masses, their potential energy, and a condition on their wave function. -/
structure Particles (N : ℕ) where
  mass : Fin N → ℝ
  potential : (Fin N → Space) → ℝ
  Allowed : ((Fin N → Space) → ℝ) → Prop

def Particles.IsState {N : ℕ} (S : Particles N) (ψ : (Fin N → Space) → ℝ) : Prop :=
  ContDiff ℝ (⊤ : ℕ∞) ψ ∧ HasCompactSupport ψ ∧ S.Allowed ψ ∧ ∫ x, ψ x ^ 2 = 1

noncomputable def kinetic {N : ℕ} (mass : Fin N → ℝ) (ψ : (Fin N → Space) → ℝ)
    (x : Fin N → Space) : ℝ :=
  ∑ i, ∑ k, fderiv ℝ ψ x (Pi.single i (EuclideanSpace.single k 1)) ^ 2 / (2 * mass i)

noncomputable def Particles.energy {N : ℕ} (S : Particles N) (ψ : (Fin N → Space) → ℝ) : ℝ :=
  ∫ x, (kinetic S.mass ψ x + S.potential x * ψ x ^ 2)

noncomputable def Particles.groundEnergy {N : ℕ} (S : Particles N) : ℝ :=
  sInf (S.energy '' {ψ | S.IsState ψ})

/-- The Pauli principle for electrons, of which the first `up` have spin up and the rest spin down. -/
def Pauli {N : ℕ} (up : ℕ) (ψ : (Fin N → Space) → ℝ) : Prop :=
  ∀ i j : Fin N, i ≠ j → (i.val < up ↔ j.val < up) → ∀ x, ψ (x ∘ Equiv.swap i j) = -ψ x

/-- The Coulomb energy of electrons at `x`, among nuclei given as (charge, position). -/
noncomputable def coulomb {N : ℕ} (nuclei : List (ℝ × Space)) (x : Fin N → Space) : ℝ :=
  ∑ i, ((∑ j ∈ Finset.Iio i, 1 / ‖x i - x j‖) - (nuclei.map fun n => n.1 / ‖x i - n.2‖).sum)

/-- The Coulomb repulsion of the nuclei, with each pair counted once. -/
noncomputable def nuclearRepulsion : List (ℝ × Space) → ℝ
  | [] => 0
  | n :: rest => (rest.map fun m => n.1 * m.1 / ‖n.2 - m.2‖).sum + nuclearRepulsion rest

/-- `N` electrons, `up` of them with spin up, among fixed nuclei. -/
noncomputable def molecule (N up : ℕ) (nuclei : List (ℝ × Space)) : Particles N where
  mass _ := 1
  potential x := coulomb nuclei x + nuclearRepulsion nuclei
  Allowed := Pauli up

/-- The same particles, with a further condition on their wave function. -/
def Particles.restrict {N : ℕ} (S : Particles N) (P : ((Fin N → Space) → ℝ) → Prop) : Particles N :=
  { S with Allowed := fun ψ => S.Allowed ψ ∧ P ψ }

/-- The same particles, with `V` added to their potential energy. -/
def Particles.perturb {N : ℕ} (S : Particles N) (V : (Fin N → Space) → ℝ) : Particles N :=
  { S with potential := fun x => S.potential x + V x }

/-- The energy levels, by the min-max principle. They are counted from 0, with multiplicity. -/
noncomputable def Particles.level {N : ℕ} (S : Particles N) (k : ℕ) : ℝ :=
  sInf {E | ∃ ψ : Fin (k + 1) → (Fin N → Space) → ℝ, ∀ c : Fin (k + 1) → ℝ, ∑ a, c a ^ 2 = 1 →
    S.IsState (∑ a, c a • ψ a) ∧ S.energy (∑ a, c a • ψ a) ≤ E}

noncomputable def mean {N : ℕ} (f ψ : (Fin N → Space) → ℝ) : ℝ :=
  ∫ x, f x * ψ x ^ 2

/-- The value of `A` in the ground state, or its least value if there are several: the lower limit of
`A ψ` as the energy of `ψ` tends to the lowest. -/
noncomputable def Particles.groundValue {N : ℕ} (S : Particles N) (A : ((Fin N → Space) → ℝ) → ℝ) : ℝ :=
  sSup {a | ∃ ε > 0, ∀ ψ, S.IsState ψ → S.energy ψ ≤ S.groundEnergy + ε → a ≤ A ψ}

/-- Fock's condition that the spin can't be raised. With `Pauli up`, it makes the total spin exactly `up - N / 2`. -/
def PureSpin {N : ℕ} (up : ℕ) (ψ : (Fin N → Space) → ℝ) : Prop :=
  ∀ j : Fin N, up ≤ j.val → ∀ x, ψ x = ∑ i : Fin N with i.val < up, ψ (x ∘ Equiv.swap i j)

/-- Applying `g` to all the positions at once multiplies `ψ` by `s`. -/
def HasSign {N : ℕ} (g : Space → Space) (s : ℝ) (ψ : (Fin N → Space) → ℝ) : Prop :=
  ∀ x, ψ (g ∘ x) = s * ψ x

noncomputable def rotateAboutZ (θ : ℝ) (r : Space) : Space :=
  !₂[Real.cos θ * r 0 - Real.sin θ * r 1, Real.sin θ * r 0 + Real.cos θ * r 1, r 2]

/-- `ψ` combines only the total orbital angular momenta `m` and `-m` about the z axis. -/
def HasAxialMomentum {N : ℕ} (m : ℕ) (ψ : (Fin N → Space) → ℝ) : Prop :=
  ∀ θ x, ψ (rotateAboutZ θ ∘ x) + ψ (rotateAboutZ (-θ) ∘ x) = 2 * Real.cos (m * θ) * ψ x

noncomputable def nuclei : List (ℝ × Space) :=
  [(7, !₂[0, 0, -0.175]), (1, !₂[0, 0, 1.225])]

noncomputable def reference : Particles 3 :=
  (molecule 3 2 nuclei).restrict fun ψ =>
    PureSpin 2 ψ ∧
    HasAxialMomentum 0 ψ ∧
    HasSign (fun r => !₂[r 0, -r 1, r 2]) 1 ψ

noncomputable def states : Particles 3 :=
  (molecule 3 2 nuclei).restrict fun ψ =>
    PureSpin 2 ψ ∧
    HasAxialMomentum 0 ψ ∧
    HasSign (fun r => !₂[r 0, -r 1, r 2]) (-1) ψ

noncomputable def quantity : ℝ :=
  states.groundEnergy - reference.groundEnergy

def Claim (bound : ℝ) : Prop :=
  bound ≤ quantity
```

## Numerical facts

These assertions were checked in ball arithmetic. The proof assumes them, as the proposition `Facts` about exact real numbers, with their definitions in the namespace `Numerics`. A body of `...` stands for an array in the certificate.

```python
def wn(j0: Nat) -> Nat:
    ...
def gn(j0: Nat) -> Nat:
    ...
def dg(j0: Nat) -> Nat:
    ...
def ne() -> Nat:
    ...
def rn() -> Nat:
    ...
def wc(j0: Nat, j1: Nat) -> Real:
    ...
def wa(j0: Nat, j1: Nat) -> Real:
    ...
def eps(j0: Nat) -> Real:
    ...
def gh(j0: Nat) -> Real:
    ...
def ea(j0: Nat) -> Real:
    ...
def eb(j0: Nat) -> Real:
    ...
def rc(j0: Nat) -> Real:
    ...
def ra(j0: Nat) -> Real:
    ...
def hm(k: Nat, n: Nat, x: Real, y: Real, mu: Real, v: Real) -> Real:
    return x if k == 0 else hm(k - 1, n + 1, y, mu * y + (n + 1) * v * x, mu, v)
def mom(k: Nat, a: Real, b: Real) -> Real:
    return sqrt(pi / a) * exp(b * b / a) * hm(k, 0, 1, b / a, b / a, 1 / (2 * a))
@table(40)
def gm(i: Nat) -> Real:
    return mom(i, 1, 0)
def UU(w: Nat, r: Real) -> Real:
    return sum((wc(w, u) * exp(-wa(w, u) * (r * r)) for u in range(wn(w))))
def gr(w: Nat, h: Real, i: Nat) -> Real:
    return eps(w) * exp(h * i)
def RR(r: Real) -> Real:
    return sum((rc(u) * exp(-ra(u) * (r * r)) for u in range(rn())))
def wp(w: Nat) -> Real:
    return 1.4 if w == 2 else 0
def m3(a: Real, b: Real, c: Real, s: Nat, k: Nat) -> Real:
    return exp(c) * mom(k, a, b) / a ** (s + 1)
def mo(w: Nat, v: Nat, e: Nat, f: Nat, s: Nat, k: Nat) -> Real:
    p = wp(w)
    q = wp(v)
    a = ea(e) + ea(f)
    b = ea(e) * eb(e) + ea(f) * eb(f)
    c = ea(e) * eb(e) * eb(e) + ea(f) * eb(f) * eb(f)
    return sum((wc(w, t) * wc(v, u) * m3(a + wa(w, t) + wa(v, u), b + wa(w, t) * p + wa(v, u) * q, -(c + wa(w, t) * p * p + wa(v, u) * q * q), s, k) for t in range(wn(w)) for u in range(wn(v))))
@table(3, 3, ne(), ne(), 11, 21)
def moT(w: Nat, v: Nat, e: Nat, f: Nat, s: Nat, k: Nat) -> Real:
    return mo(w, v, e, f, s, k) if w <= v and e <= f and (2 * s + k <= dg(e) + dg(f) + (4 if w == 0 else 0)) else 0
def mo1(w: Nat, v: Nat, e: Nat, f: Nat, s: Nat, k: Nat) -> Real:
    return moT(w, v, e, f, s, k) if w <= v and e <= f and (2 * s + k <= dg(e) + dg(f) + (4 if w == 0 else 0)) else mo(w, v, e, f, s, k)
def mo2(w: Nat, v: Nat, e: Nat, f: Nat, i: Nat, j: Nat, k: Nat) -> Real:
    return gm(i) * gm(j) * mo1(min(w, v), max(w, v), min(e, f), max(e, f), (i + j) // 2, k)
def M(j0: Nat) -> Nat:
    ...
def pe(j0: Nat, j1: Nat) -> Nat:
    ...
def px(j0: Nat, j1: Nat) -> Nat:
    ...
def py(j0: Nat, j1: Nat) -> Nat:
    ...
def pz(j0: Nat, j1: Nat) -> Nat:
    ...
def ni(j0: Nat) -> Nat:
    ...
def iop(j0: Nat, j1: Nat) -> Nat:
    ...
def ipr(j0: Nat, j1: Nat) -> Nat:
    ...
def iid(j0: Nat, j1: Nat, j2: Nat) -> Nat:
    ...
def lo(j0: Nat, j1: Nat) -> Nat:
    ...
def ln(j0: Nat, j1: Nat) -> Nat:
    ...
def lp(j0: Nat, j1: Nat) -> Nat:
    ...
def dn(j0: Nat, j1: Nat) -> Nat:
    ...
def en(j0: Nat) -> Nat:
    ...
def lc(j0: Nat, j1: Nat) -> Real:
    ...
def L(j0: Nat, j1: Nat, j2: Nat) -> Real:
    ...
def BB(j0: Nat, j1: Nat, j2: Nat) -> Real:
    ...
def delta(j0: Nat) -> Real:
    ...
def opA(t: Nat) -> Real:
    return 3.159 if t == 0 else -7 if t == 1 else 0 if t == 2 else 7 / 16 - 28 * eps(1)
def opB(t: Nat) -> Real:
    return 0.452 if t == 0 else 0 if t == 1 else -1 if t == 2 else 1 / 16 - 4 * eps(2)
def opc(o: Nat, t: Nat) -> Real:
    return (1 if t == 0 else 0) if o == 0 else opA(t) + opB(t) if o == 1 else opA(t) if o == 2 else opB(t)
def lx(i: Nat, a: Real, t: Nat) -> Real:
    return i * (real(i) - 1) if t == 0 else -2 * a * (2 * i + 1) if t == 1 else 4 * a * a
def lz(k: Nat, a: Real, b: Real, t: Nat) -> Real:
    return k * (real(k) - 1) if t == 0 else 4 * b * b - 2 * a * (2 * k + 1) if t == 1 else 4 * a * a if t == 2 else 4 * b * k if t == 3 else -8 * a * b
def tcf(o: Nat, e: Nat, i: Nat, j: Nat, k: Nat, t: Nat) -> Real:
    return opc(o, t) if t < 3 else -opc(o, 3) * (lx(i, ea(e), t - 3) if t < 6 else lx(j, ea(e), t - 6) if t < 9 else lz(k, ea(e), ea(e) * eb(e), t - 9))
def tw(t: Nat) -> Nat:
    return t if t < 3 else 0
def tx(i: Nat, t: Nat, b: Nat) -> Nat:
    return (i - 2 if 2 <= i else i) if t == b else i + 2 if t == b + 2 else i
def tz(k: Nat, t: Nat) -> Nat:
    return k - 1 if t == 12 else k + 1 if t == 13 else tx(k, t, 9)
@table(2, max(ni(0), ni(1)), 14)
def tc(s: Nat, i: Nat, t: Nat) -> Real:
    return tcf(iop(s, i), pe(s, ipr(s, i)), px(s, ipr(s, i)), py(s, ipr(s, i)), pz(s, ipr(s, i)), t)
def gi(s: Nat, i: Nat, j: Nat) -> Real:
    m = ipr(s, i)
    n = ipr(s, j)
    return 0 if (px(s, m) + px(s, n)) % 2 == 1 or (py(s, m) + py(s, n)) % 2 == 1 else sum((0 if tc(s, i, t) == 0 else tc(s, i, t) * sum((0 if tc(s, j, u) == 0 else tc(s, j, u) * mo2(tw(t), tw(u), pe(s, m), pe(s, n), tx(px(s, m), t, 3) + tx(px(s, n), u, 3), tx(py(s, m), t, 6) + tx(py(s, n), u, 6), tz(pz(s, m), t) + tz(pz(s, n), u)) for u in range(14))) for t in range(14)))
def n1(s: Nat) -> Nat:
    return M(s) + 10
def vo(s: Nat, v: Nat) -> Nat:
    return 0 if v < M(s) else 2 if v < M(s) + 5 else 3 if v < n1(s) else 1 if v < 2 * n1(s) else 0
def vl(s: Nat, v: Nat) -> Nat:
    return v if v < 2 * n1(s) else v - n1(s) if v < 3 * n1(s) else v - 3 * n1(s) + M(s)
def vp(s: Nat, v: Nat, t: Nat) -> Nat:
    return lp(s, lo(s, vl(s, v)) + t)
def kd(i: Nat, j: Nat) -> Real:
    return 1 if i == j else 0
def dd(s: Nat, a: Nat) -> Real:
    return dn(s, a) / 1048576 - 32
def LLt(s: Nat, i: Nat, j: Nat) -> Real:
    return sum((L(s, i, a) * L(s, j, a) for a in range(M(s))))
def GI(s: Nat, i: Nat, j: Nat) -> Real:
    return gi(s, i, j)
def GH(s: Nat, i: Nat, v: Nat) -> Real:
    o = vo(s, v)
    b = lo(s, vl(s, v))
    return sum((lc(s, b + t) * GI(s, i, iid(s, o, lp(s, b + t))) for t in range(ln(s, vl(s, v)))))
def G(s: Nat, u: Nat, v: Nat) -> Real:
    o = vo(s, u)
    b = lo(s, vl(s, u))
    return sum((lc(s, b + t) * GH(s, iid(s, o, lp(s, b + t)), v) for t in range(ln(s, vl(s, u)))))
def RH(s: Nat, a: Nat, v: Nat) -> Real:
    return G(s, n1(s) + a, v) + sum((BB(s, a, i) * G(s, i, v) for i in range(n1(s))))
def F(s: Nat, a: Nat, b: Nat) -> Real:
    return -(RH(s, a, n1(s) + b) + sum((BB(s, b, i) * RH(s, a, i) for i in range(n1(s))))) / delta(s) - 2 * (sum((BB(s, a, i) * L(s, i, b) for i in range(M(s)))) if b < M(s) else BB(s, a, b)) - G(s, n1(s) + a, 2 * n1(s) + b) - sum(((kd(a, M(s) + i) - G(s, M(s) + i, 2 * n1(s) + a)) * (kd(b, M(s) + i) - G(s, M(s) + i, 2 * n1(s) + b)) for i in range(10))) - kd(a, b) * (dd(s, a) if a < M(s) else 0)
def nq(j0: Nat) -> Nat:
    ...
def qe(j0: Nat, j1: Nat) -> Nat:
    ...
def qf(j0: Nat, j1: Nat) -> Nat:
    ...
def qi(j0: Nat, j1: Nat) -> Nat:
    ...
def nd(j0: Nat) -> Nat:
    ...
def dq(j0: Nat, j1: Nat, j2: Nat) -> Nat:
    ...
def did(j0: Nat, j1: Nat, j2: Nat) -> Nat:
    ...
def dlo(j0: Nat, j1: Nat) -> Nat:
    ...
def dln(j0: Nat, j1: Nat) -> Nat:
    ...
def dmax(j0: Nat) -> Nat:
    ...
def nr(j0: Nat) -> Nat:
    ...
def nx(j0: Nat) -> Nat:
    ...
def npair(j0: Nat) -> Nat:
    ...
def pm(j0: Nat, j1: Nat) -> Nat:
    ...
def pn(j0: Nat, j1: Nat) -> Nat:
    ...
def hi(j0: Nat, j1: Nat) -> Nat:
    ...
def cn(j0: Nat, j1: Nat, j2: Nat) -> Nat:
    ...
def cp(j0: Nat, j1: Nat, j2: Nat) -> Nat:
    ...
def co(j0: Nat, j1: Nat, j2: Nat) -> Nat:
    ...
def an(j0: Nat) -> Nat:
    ...
def ae(j0: Nat, j1: Nat) -> Nat:
    ...
def ah(j0: Nat, j1: Nat) -> Nat:
    ...
def ak(j0: Nat, j1: Nat) -> Nat:
    ...
def am(j0: Nat, j1: Nat, j2: Nat) -> Nat:
    ...
def cf(j0: Nat, j1: Nat) -> Real:
    ...
def cs(j0: Nat, j1: Nat) -> Real:
    ...
def W(j0: Nat, j1: Nat, j2: Nat) -> Real:
    ...
def ac(j0: Nat, j1: Nat, j2: Nat) -> Real:
    ...
def i2(p: Real, q: Real, g: Real, i: Nat, j: Nat) -> Real:
    c = g / (q + g)
    u = 1 / sqrt(q + g)
    v = 1 / sqrt(p + g - g * c)
    return sum((0 if k % 2 == 1 else choose(j, k) * c ** (j - k) * (gm(k) * u ** (k + 1)) * (gm(i + (j - k)) * v ** (i + (j - k) + 1)) for k in range(j + 1)))
def qa(s: Nat, q: Nat) -> Real:
    return ea(qe(s, q)) + ea(qf(s, q))
def pw(s: Nat, m: Nat, c: Nat) -> Nat:
    return px(s, m) if c == 0 else py(s, m) if c == 1 else pz(s, m)
@table(2, max(nd(0), nd(1)), 3)
def di(s: Nat, a: Nat, c: Nat) -> Nat:
    return qi(s, dq(s, a, c))
@table(2, 3, max(M(0), M(1)))
def AX(s: Nat, j: Nat, a: Nat) -> Real:
    return sum((ac(s, j, t) * sum((choose(ah(s, t), r) * L(s, am(s, t, r), a) for r in range(ah(s, t) + 1))) for t in range(an(s))))
def ox(j0: Nat, j1: Nat) -> Nat:
    ...
def oy(j0: Nat, j1: Nat) -> Nat:
    ...
def gs(j0: Nat, j1: Nat) -> Nat:
    ...
def os(j0: Nat, j1: Nat) -> Nat:
    ...
def n2(j0: Nat) -> Nat:
    ...
def T2(j0: Nat, j1: Nat, j2: Nat) -> Nat:
    ...
def n3(j0: Nat) -> Nat:
    ...
def T3(j0: Nat, j1: Nat, j2: Nat) -> Nat:
    ...
def J(j0: Nat, j1: Nat, j2: Nat) -> Nat:
    ...
def nz(j0: Nat) -> Nat:
    ...
def zm(j0: Nat, j1: Nat) -> Nat:
    ...
def zk(j0: Nat, j1: Nat) -> Nat:
    ...
def sg(j0: Nat, j1: Nat) -> Real:
    ...
def Y2(j0: Nat, j1: Nat, j2: Nat) -> Real:
    ...
def Y3(j0: Nat, j1: Nat, j2: Nat) -> Real:
    ...
def e0(s: Nat) -> Real:
    return 96 - en(s) / 1048576
def lower(s: Nat) -> Real:
    return -3 * (3.611 + delta(s)) - e0(s)
def om(s: Nat, n: Nat) -> Real:
    return 0 if n < en(s) + 300000 else 1048576 / (n - en(s))
def s2(s: Nat, a: Nat, b: Nat) -> Nat:
    return dn(s, a) + dn(s, b) + 33554432
def s3(s: Nat, a: Nat, b: Nat, c: Nat) -> Nat:
    return dn(s, a) + dn(s, b) + dn(s, c)
def con(s: Nat, i: Nat, j: Nat) -> Real:
    return kd(i, j) + kd(J(s, i, 0), j) + (kd(i, j) - kd(J(s, i, 1), j) - kd(J(s, i, 2), j)) / 4 + (kd(i, j) - (-1) ** s * sg(s, T3(s, i, 0)) * sg(s, T3(s, i, 1)) * sg(s, T3(s, i, 2)) * kd(J(s, i, 3), j))
al = (sqrt(2) + sqrt(6)) / 2
be = (sqrt(2) - sqrt(6)) / 2
def I2(s: Nat, p: Nat, q: Nat, u: Nat) -> Real:
    return 0 if (qi(s, p) + qi(s, q)) % 2 == 1 else i2(qa(s, p), qa(s, q), ra(u), qi(s, p), qi(s, q))
def K0(s: Nat, a: Nat, b: Nat) -> Real:
    return sum((rc(u) * I2(s, dq(s, a, 0), dq(s, b, 0), u) * I2(s, dq(s, a, 1), dq(s, b, 1), u) * I2(s, dq(s, a, 2), dq(s, b, 2), u) for u in range(rn())))
def KT(s: Nat, a: Nat, t: Nat) -> Real:
    return K0(s, a, dlo(s, a) + t) if t < dln(s, a) else 0
def KS(s: Nat, v: Nat, m: Nat, a: Nat, n: Nat) -> Real:
    l = dlo(s, a)
    h = l + dln(s, a)
    p = cp(s, v, m)
    c = co(s, v, m)
    return sum((cf(s, c + t) * KT(s, a, did(s, n, pn(s, p + t)) - l) if l <= did(s, n, pn(s, p + t)) and did(s, n, pn(s, p + t)) < h else 0 for t in range(cn(s, v, m))))
def KYt(s: Nat, p: Nat, v: Nat) -> Real:
    return sum((KS(s, v, m, did(s, pm(s, p), m), pn(s, p)) + cs(s, v) * KS(s, v, m, did(s, pn(s, p), m), pm(s, p)) for m in range(M(s)))) if p < hi(s, v) else 0
def KY(s: Nat, v: Nat, p: Nat) -> Real:
    return KYt(s, p, v)
def K1(s: Nat, u: Nat, v: Nat) -> Real:
    return (1 + cs(s, u) * cs(s, v)) * sum((cf(s, co(s, u, m) + t) * KY(s, v, cp(s, u, m) + t) for m in range(M(s)) for t in range(cn(s, u, m))))
def K(s: Nat, u: Nat, v: Nat) -> Real:
    return K1(s, u, v) if u <= v else K1(s, v, u)
def X1(s: Nat, v: Nat, b: Nat, m: Nat) -> Real:
    return sum((cf(s, co(s, v, m) + t) * L(s, pn(s, cp(s, v, m) + t), b) for t in range(cn(s, v, m))))
def X2(s: Nat, v: Nat, a: Nat, b: Nat) -> Real:
    return sum((0 if cn(s, v, m) == 0 else L(s, m, a) * X1(s, v, b, m) for m in range(M(s))))
def X(s: Nat, u: Nat, a: Nat, b: Nat) -> Real:
    return sum((0 if W(s, u, v) == 0 else W(s, u, v) * (X2(s, v, a, b) + cs(s, v) * X2(s, v, b, a)) for v in range(nr(s)))) if u < nr(s) else AX(s, (u - nr(s)) // 3, a) * AX(s, (u - nr(s)) % 3, b)
def O2(s: Nat, a: Nat, b: Nat) -> Real:
    return om(s, s2(s, a, b))
def Z2(s: Nat, i: Nat, a: Nat, b: Nat) -> Real:
    return sum((Y2(s, i, u) * X(s, u, a, b) for u in range(nx(s))))
def F2(s: Nat, i: Nat, j: Nat) -> Real:
    return kd(i, j) * (dd(s, T2(s, i, 0)) + dd(s, T2(s, i, 1)) + e0(s)) + 2 * Z2(s, i, T2(s, j, 0), T2(s, j, 1)) - sum((O2(s, a, b) * Z2(s, i, a, b) * Z2(s, j, a, b) for a in range(M(s)) for b in range(M(s)))) - sum((Y2(s, i, u) * Y2(s, j, u) for u in range(nx(s))))
def XT(s: Nat, u: Nat, a: Nat, b: Nat) -> Real:
    return al * X(s, u, a, b) + be * X(s, u, b, a)
def Z(s: Nat, p: Nat, a: Nat, k: Nat, b: Nat) -> Real:
    return XT(s, zm(s, p), a, b) if k == zk(s, p) else 0
def PZ(s: Nat, p: Nat, a: Nat, k: Nat, b: Nat) -> Real:
    return (2 * Z(s, p, a, k, b) - 2 * Z(s, p, k, a, b) - Z(s, p, k, b, a) - Z(s, p, b, a, k) + Z(s, p, a, b, k) + Z(s, p, b, k, a)) / 6
def G0(s: Nat, u: Nat, k: Nat, v: Nat, l: Nat) -> Real:
    return ((sum((om(s, s3(s, a, k, b)) * XT(s, u, a, b) * (2 * XT(s, v, a, b) + XT(s, v, b, a)) for a in range(M(s)) for b in range(M(s)))) if k == l else 0) + sum((om(s, s3(s, l, k, b)) * XT(s, u, l, b) * (-2 * XT(s, v, k, b) - XT(s, v, b, k)) for b in range(M(s)))) + sum((om(s, s3(s, a, k, l)) * XT(s, u, a, l) * (XT(s, v, a, k) - XT(s, v, k, a)) for a in range(M(s))))) / 6
def G3(s: Nat, p: Nat, q: Nat) -> Real:
    return G0(s, zm(s, p), zk(s, p), zm(s, q), zk(s, q))
def H3(s: Nat, j: Nat, p: Nat) -> Real:
    return 2 * PZ(s, p, T3(s, j, 0), T3(s, j, 1), T3(s, j, 2)) - sum((Y3(s, j, q) * G3(s, p, q) for q in range(nz(s)))) - Y3(s, j, p)
def F3(s: Nat, i: Nat, j: Nat) -> Real:
    return kd(i, j) * (dd(s, T3(s, i, 0)) + dd(s, T3(s, i, 1)) + dd(s, T3(s, i, 2)) + e0(s)) + sum((Y3(s, i, p) * H3(s, j, p) for p in range(nz(s)))) + 100000 * con(s, i, j)
def un(j0: Nat) -> Nat:
    ...
def upq(j0: Nat, j1: Nat, j2: Nat) -> Nat:
    ...
def uA0(j0: Nat, j1: Nat, j2: Nat, j3: Nat) -> Real:
    ...
def ub0(j0: Nat, j1: Nat, j2: Nat) -> Real:
    ...
def uc0(j0: Nat, j1: Nat, j2: Nat) -> Real:
    ...
def upper(j0: Nat) -> Real:
    ...
def pe3(r: Nat, i: Nat) -> Nat:
    return r // 2 if i == 0 else (r // 2 + 1 + r % 2) % 3 if i == 1 else (r // 2 + 2 + 2 * (r % 2)) % 3
def spin(r: Nat, x: Real, y: Real) -> Real:
    return 2 * y if r == 0 else x + y if r == 1 else -x - y if r == 2 else -2 * y if r == 3 else x - y if r == 4 else y - x
def ip3(r: Nat, i: Nat) -> Nat:
    return 0 if pe3(r, 0) == i else 1 if pe3(r, 1) == i else 2
@table(2, 2400)
def uc(s: Nat, n: Nat) -> Real:
    return spin(n % 6, uc0(s, n // 12, 0), uc0(s, n // 12, 1)) * (1 if n % 12 < 6 else -real(s))
@table(2, 2400, 3, 3)
def uA(s: Nat, n: Nat, i: Nat, j: Nat) -> Real:
    return uA0(s, n // 12, ip3(n % 6, i), ip3(n % 6, j))
@table(2, 2400, 3, 3)
def ub(s: Nat, n: Nat, c: Nat, i: Nat) -> Real:
    return ub0(s, n // 12, ip3(n % 6, i)) if c == 2 else 0
@table(2, 2400, 3, 4)
def fc(s: Nat, n: Nat, c: Nat, f: Nat) -> Real:
    return 2 * ub(s, n, c, f) if f < 3 else 1 if s == 0 or c == 2 else 0
@table(2, 2400, 3, 4, 3)
def fl(s: Nat, n: Nat, c: Nat, f: Nat, i: Nat) -> Real:
    return -2 * uA(s, n, f, i) if f < 3 else 0 if s == 0 or c == 2 else kd(ip3(n % 6, i), upq(s, n // 12, (c + n % 12 // 6) % 2))
def uM(s: Nat, n: Nat, m: Nat, i: Nat, j: Nat) -> Real:
    return uA(s, n, i, j) + uA(s, m, i, j)
def cof(s: Nat, n: Nat, m: Nat, i: Nat, j: Nat) -> Real:
    return uM(s, n, m, (i + 1) % 3, (j + 1) % 3) * uM(s, n, m, (i + 2) % 3, (j + 2) % 3) - uM(s, n, m, (i + 1) % 3, (j + 2) % 3) * uM(s, n, m, (i + 2) % 3, (j + 1) % 3)
@table(9, 3)
def cw(t: Nat, i: Nat) -> Real:
    return kd(t % 3, i) - (0 if t < 6 else kd((t + 1) % 3, i))
def cz(t: Nat) -> Real:
    return -0.175 if t < 3 else 1.225 if t < 6 else 0
def cq(t: Nat) -> Real:
    return -7 if t < 3 else -1 if t < 6 else 1
def cou(g: Real, z: Real, a: Real, b: Real, c: Real, d: Real) -> Real:
    return 2 / sqrt(pi * g) * (a * c * boys(0, z * z / g) - (a * d + b * c) / g * boys(1, z * z / g) + b * d / (g * g) * boys(2, z * z / g))
def hel(s: Nat, n: Nat, m: Nat) -> Real:
    det = sum((uM(s, n, m, 0, i) * cof(s, n, m, 0, i) for i in range(3)))

    @table(3, 3)
    def C(i: Nat, j: Nat) -> Real:
        return cof(s, n, m, j, i) / det

    @table(3, 3)
    def ce(c: Nat, i: Nat) -> Real:
        return sum((C(i, j) * (ub(s, n, c, j) + ub(s, m, c, j)) for j in range(3)))

    def mu(k: Nat, c: Nat, f: Nat) -> Real:
        return fc(s, k, c, f) + sum((fl(s, k, c, f, i) * ce(c, i) for i in range(3)))

    def cv(c: Nat, k: Nat, f: Nat, l: Nat, g: Nat) -> Real:
        return sum((0 if fl(s, k, c, f, i) == 0 else fl(s, k, c, f, i) * sum((C(i, j) * fl(s, l, c, g, j) for j in range(3))) for i in range(3))) / 2

    @table(3)
    def S(c: Nat) -> Real:
        return mu(n, c, 3) * mu(m, c, 3) + cv(c, n, 3, m, 3)

    def T(c: Nat, i: Nat) -> Real:
        a = mu(n, c, 3)
        b = mu(n, c, i)
        d = mu(m, c, 3)
        e = mu(m, c, i)
        p = cv(c, n, 3, m, 3)
        q = cv(c, n, 3, m, i)
        r = cv(c, n, i, m, 3)
        t = cv(c, n, i, m, i)
        return (fl(s, n, c, 3, i) + a * b + cv(c, n, 3, n, i)) * (fl(s, m, c, 3, i) + d * e + cv(c, m, 3, m, i)) + p * t + q * r + p * b * e + q * b * d + r * a * e + t * a * d

    @table(9, 3)
    def Cw(t: Nat, i: Nat) -> Real:
        return sum((C(i, j) * cw(t, j) for j in range(3)))

    def P(t: Nat, c: Nat) -> Real:
        return sum((fl(s, n, c, 3, i) * Cw(t, i) for i in range(3))) * sum((fl(s, m, c, 3, i) * Cw(t, i) for i in range(3))) / 2
    return (sqrt(pi) ** 3 / sqrt(det)) ** 3 * exp(sum(((ub(s, n, 2, i) + ub(s, m, 2, i)) * ce(2, i) for i in range(3)))) * (sum((T(0, i) * S(1) * S(2) + S(0) * T(1, i) * S(2) + S(0) * S(1) * T(2, i) for i in range(3))) / 2 + (5 - upper(s)) * (S(0) * S(1) * S(2)) + sum((cq(t) * cou(sum((cw(t, i) * Cw(t, i) for i in range(3))), sum((cw(t, i) * ce(2, i) for i in range(3))) - cz(t), S(0), P(t, 0), S(1), P(t, 1)) for t in range(9))))
def row(s: Nat, n: Nat) -> Real:
    return sum((0 if uc(s, n) == 0 or uc(s, m) == 0 else uc(s, n) * uc(s, m) * hel(s, n, m) for m in range(12 * un(s))))
assert wn(0) == 1 and wc(0, 0) == 1 and (wa(0, 0) == 0)
assert (0 < eps(1) and 0 < wn(1) and (wa(1, 0) == 0) and all((0 <= wc(1, u) and 0 <= wa(1, u) for u in range(wn(1)))) and (1 / gr(1, gh(1), gn(1)) <= wc(1, 0)) and all((1 / gr(1, gh(1), i) <= UU(1, gr(1, gh(1), i + 1)) + eps(1) / gr(1, gh(1), i + 1) ** 2 for i in range(gn(1)))) and (UU(1, 0) <= 1.002 / eps(1)) and (UU(1, gr(1, 0.0002, 150000)) <= 0.005) and all((UU(1, gr(1, 0.0002, i)) <= 1.002 / gr(1, 0.0002, i + 1) + 0.005 for i in range(150000)))) and (0 < eps(2) and 0 < wn(2) and (wa(2, 0) == 0) and all((0 <= wc(2, u) and 0 <= wa(2, u) for u in range(wn(2)))) and (1 / gr(2, gh(2), gn(2)) <= wc(2, 0)) and all((1 / gr(2, gh(2), i) <= UU(2, gr(2, gh(2), i + 1)) + eps(2) / gr(2, gh(2), i + 1) ** 2 for i in range(gn(2)))) and (UU(2, 0) <= 1.002 / eps(2)) and (UU(2, gr(2, 0.0002, 150000)) <= 0.005) and all((UU(2, gr(2, 0.0002, i)) <= 1.002 / gr(2, 0.0002, i + 1) + 0.005 for i in range(150000)))) and (0 < rn() and 0 <= rc(0) and all((rc(u) * ra(u) <= 0 and -0.1 <= ra(u) for u in range(rn()))) and all(((i + 1) / 50000 <= RR(i / 50000) for i in range(3000000))) and (0 <= RR(0)) and (1 <= -rc(0) * ra(0) * (3000000 / 50000)))
assert all((iop(0, iid(0, vo(0, v), vp(0, v, t))) == vo(0, v) and ipr(0, iid(0, vo(0, v), vp(0, v, t))) == vp(0, v, t) and (0 < ea(pe(0, vp(0, v, t)))) for v in range(3 * n1(0) + 10) for t in range(ln(0, vl(0, v))))) and all((ln(0, m) == 1 and lp(0, lo(0, m)) == m and (lc(0, lo(0, m)) == 1) and (eb(pe(0, m)) == 0) and (0.2 < ea(pe(0, m))) for m in range(M(0)))) and (0 < delta(0)) and all((0 < LLt(0, i, i) for i in range(M(0)))) and psd(M(0), lambda i, j: LLt(0, i, j) - kd(i, j) * LLt(0, i, i) / 100000000000000)
@table(ni(0), ni(0))
def GI_0(i: Nat, j: Nat) -> Real:
    return gi(0, i, j)
@table(ni(0), 3 * n1(0) + 10)
def GH_0(i: Nat, v: Nat) -> Real:
    o = vo(0, v)
    b = lo(0, vl(0, v))
    return sum((lc(0, b + t) * GI_0(i, iid(0, o, lp(0, b + t))) for t in range(ln(0, vl(0, v)))))
@table(3 * n1(0) + 10, 3 * n1(0) + 10)
def G_0(u: Nat, v: Nat) -> Real:
    o = vo(0, u)
    b = lo(0, vl(0, u))
    return sum((lc(0, b + t) * GH_0(iid(0, o, lp(0, b + t)), v) for t in range(ln(0, vl(0, u)))))
@table(n1(0), 2 * n1(0))
def RH_0(a: Nat, v: Nat) -> Real:
    return G_0(n1(0) + a, v) + sum((BB(0, a, i) * G_0(i, v) for i in range(n1(0))))
@table(n1(0), n1(0))
def F_0(a: Nat, b: Nat) -> Real:
    return -(RH_0(a, n1(0) + b) + sum((BB(0, b, i) * RH_0(a, i) for i in range(n1(0))))) / delta(0) - 2 * (sum((BB(0, a, i) * L(0, i, b) for i in range(M(0)))) if b < M(0) else BB(0, a, b)) - G_0(n1(0) + a, 2 * n1(0) + b) - sum(((kd(a, M(0) + i) - G_0(M(0) + i, 2 * n1(0) + a)) * (kd(b, M(0) + i) - G_0(M(0) + i, 2 * n1(0) + b)) for i in range(10))) - kd(a, b) * (dd(0, a) if a < M(0) else 0)
assert psd(M(0), lambda i, j: LLt(0, i, j) - G_0(i, j)) and all((psd(5, lambda i, j: -G_0(M(0) + (5 * c + i), 3 * n1(0) + (5 * c + j)) - kd(i, j)) for c in range(2))) and psd(n1(0), lambda a, b: F_0(a, b))
assert all((qe(0, dq(0, did(0, m, n), c)) == min(pe(0, m), pe(0, n)) and qf(0, dq(0, did(0, m, n), c)) == max(pe(0, m), pe(0, n)) and (di(0, did(0, m, n), c) == pw(0, m, c) + pw(0, n, c)) for m in range(M(0)) for n in range(M(0)) for c in range(3))) and all((did(0, m, n) < nd(0) for m in range(M(0)) for n in range(M(0)))) and all((dlo(0, a) <= b and b < dlo(0, a) + dln(0, a) or (di(0, a, 0) + di(0, b, 0)) % 2 == 1 or (di(0, a, 1) + di(0, b, 1)) % 2 == 1 or ((di(0, a, 2) + di(0, b, 2)) % 2 == 1) for a in range(nd(0)) for b in range(nd(0)))) and all((cs(0, v) * cs(0, v) == 1 and all((hi(0, u) <= hi(0, v) for u in range(v + 1))) for v in range(nr(0)))) and all((pm(0, cp(0, v, m) + t) == m and pn(0, cp(0, v, m) + t) < M(0) and (cp(0, v, m) + t < hi(0, v)) for v in range(nr(0)) for m in range(M(0)) for t in range(cn(0, v, m))))
assert (0 == 1 or nx(0) == nr(0)) and nr(0) <= nx(0) and all((am(0, t, r) < M(0) and pe(0, am(0, t, r)) == ae(0, t) and (px(0, am(0, t, r)) == 2 * r) and (py(0, am(0, t, r)) == 2 * (ah(0, t) - r)) and (pz(0, am(0, t, r)) == ak(0, t)) for t in range(an(0)) for r in range(ah(0, t) + 1)))
assert all((gs(0, m) < M(0) and pe(0, gs(0, m)) == pe(0, m) and (px(0, gs(0, m)) == py(0, m)) and (py(0, gs(0, m)) == px(0, m)) and (pz(0, gs(0, m)) == pz(0, m)) and (os(0, m) < M(0)) and (os(0, os(0, m)) == m) for m in range(M(0)))) and all((L(0, gs(0, m), os(0, a)) == L(0, m, a) * sg(0, a) and (L(0, m, a) == 0 or (px(0, m) % 2 == ox(0, a) and py(0, m) % 2 == oy(0, a))) for m in range(M(0)) for a in range(M(0))))
assert 0 <= e0(0) and all((0 <= dd(0, a) + e0(0) for a in range(M(0)))) and all((T2(0, j, 0) < M(0) and T2(0, j, 1) < M(0) and (s2(0, T2(0, j, 0), T2(0, j, 1)) < en(0) + 300000) and all((i == j or not (T2(0, i, 0) == T2(0, j, 0) and T2(0, i, 1) == T2(0, j, 1)) for i in range(n2(0)))) for j in range(n2(0)))) and all((en(0) + 300000 <= s2(0, a, b) or 0 < sum((1 if T2(0, j, 0) == a and T2(0, j, 1) == b else 0 for j in range(n2(0)))) for a in range(M(0)) for b in range(M(0))))
assert all((T3(0, j, 0) < M(0) and T3(0, j, 1) < M(0) and (T3(0, j, 2) < M(0)) and (s3(0, T3(0, j, 0), T3(0, j, 1), T3(0, j, 2)) < en(0) + 300000) and all((i == j or not (T3(0, i, 0) == T3(0, j, 0) and T3(0, i, 1) == T3(0, j, 1) and (T3(0, i, 2) == T3(0, j, 2))) for i in range(n3(0)))) for j in range(n3(0)))) and all((en(0) + 300000 <= s3(0, a, b, c) or (ox(0, a) + ox(0, b) + ox(0, c) + 0) % 2 == 1 or (oy(0, a) + oy(0, b) + oy(0, c) + 0) % 2 == 1 or (0 < sum((1 if T3(0, j, 0) == a and T3(0, j, 1) == b and (T3(0, j, 2) == c) else 0 for j in range(n3(0))))) for a in range(M(0)) for b in range(M(0)) for c in range(M(0)))) and all((all((J(0, j, c) < n3(0) for c in range(4))) and (T3(0, J(0, j, 0), 0) == T3(0, j, 1) and T3(0, J(0, j, 0), 1) == T3(0, j, 0) and (T3(0, J(0, j, 0), 2) == T3(0, j, 2))) and (T3(0, J(0, j, 1), 0) == T3(0, j, 2) and T3(0, J(0, j, 1), 1) == T3(0, j, 1) and (T3(0, J(0, j, 1), 2) == T3(0, j, 0))) and (T3(0, J(0, j, 2), 0) == T3(0, j, 0) and T3(0, J(0, j, 2), 1) == T3(0, j, 2) and (T3(0, J(0, j, 2), 2) == T3(0, j, 1))) and (T3(0, J(0, j, 3), 0) == os(0, T3(0, j, 0)) and T3(0, J(0, j, 3), 1) == os(0, T3(0, j, 1)) and (T3(0, J(0, j, 3), 2) == os(0, T3(0, j, 2)))) for j in range(n3(0))))
assert all((zm(0, p) < nx(0) and zk(0, p) < M(0) and all((p == q or not (zm(0, p) == zm(0, q) and zk(0, p) == zk(0, q)) for q in range(nz(0)))) for p in range(nz(0))))
@table(nq(0), nq(0), rn())
def I2_0(p: Nat, q: Nat, u: Nat) -> Real:
    return 0 if (qi(0, p) + qi(0, q)) % 2 == 1 else i2(qa(0, p), qa(0, q), ra(u), qi(0, p), qi(0, q))
def K0_0(a: Nat, b: Nat) -> Real:
    return sum((rc(u) * I2_0(dq(0, a, 0), dq(0, b, 0), u) * I2_0(dq(0, a, 1), dq(0, b, 1), u) * I2_0(dq(0, a, 2), dq(0, b, 2), u) for u in range(rn())))
@table(nd(0), dmax(0))
def KT_0(a: Nat, t: Nat) -> Real:
    return K0_0(a, dlo(0, a) + t) if t < dln(0, a) else 0
def KS_0(v: Nat, m: Nat, a: Nat, n: Nat) -> Real:
    l = dlo(0, a)
    h = l + dln(0, a)
    p = cp(0, v, m)
    c = co(0, v, m)
    return sum((cf(0, c + t) * KT_0(a, did(0, n, pn(0, p + t)) - l) if l <= did(0, n, pn(0, p + t)) and did(0, n, pn(0, p + t)) < h else 0 for t in range(cn(0, v, m))))
@table(npair(0), nr(0))
def KYt_0(p: Nat, v: Nat) -> Real:
    return sum((KS_0(v, m, did(0, pm(0, p), m), pn(0, p)) + cs(0, v) * KS_0(v, m, did(0, pn(0, p), m), pm(0, p)) for m in range(M(0)))) if p < hi(0, v) else 0
def KY_0(v: Nat, p: Nat) -> Real:
    return KYt_0(p, v)
def K1_0(u: Nat, v: Nat) -> Real:
    return (1 + cs(0, u) * cs(0, v)) * sum((cf(0, co(0, u, m) + t) * KY_0(v, cp(0, u, m) + t) for m in range(M(0)) for t in range(cn(0, u, m))))
@table(nr(0), nr(0))
def K_0(u: Nat, v: Nat) -> Real:
    return K1_0(u, v) if u <= v else K1_0(v, u)
@table(nr(0), M(0), M(0))
def X1_0(v: Nat, b: Nat, m: Nat) -> Real:
    return sum((cf(0, co(0, v, m) + t) * L(0, pn(0, cp(0, v, m) + t), b) for t in range(cn(0, v, m))))
@table(nr(0), M(0), M(0))
def X2_0(v: Nat, a: Nat, b: Nat) -> Real:
    return sum((0 if cn(0, v, m) == 0 else L(0, m, a) * X1_0(v, b, m) for m in range(M(0))))
@table(nx(0), M(0), M(0))
def X_0(u: Nat, a: Nat, b: Nat) -> Real:
    return sum((0 if W(0, u, v) == 0 else W(0, u, v) * (X2_0(v, a, b) + cs(0, v) * X2_0(v, b, a)) for v in range(nr(0)))) if u < nr(0) else AX(0, (u - nr(0)) // 3, a) * AX(0, (u - nr(0)) % 3, b)
@table(M(0), M(0))
def O2_0(a: Nat, b: Nat) -> Real:
    return om(0, s2(0, a, b))
@table(n2(0), M(0), M(0))
def Z2_0(i: Nat, a: Nat, b: Nat) -> Real:
    return sum((Y2(0, i, u) * X_0(u, a, b) for u in range(nx(0))))
def F2_0(i: Nat, j: Nat) -> Real:
    return kd(i, j) * (dd(0, T2(0, i, 0)) + dd(0, T2(0, i, 1)) + e0(0)) + 2 * Z2_0(i, T2(0, j, 0), T2(0, j, 1)) - sum((O2_0(a, b) * Z2_0(i, a, b) * Z2_0(j, a, b) for a in range(M(0)) for b in range(M(0)))) - sum((Y2(0, i, u) * Y2(0, j, u) for u in range(nx(0))))
@table(nx(0), M(0), M(0))
def XT_0(u: Nat, a: Nat, b: Nat) -> Real:
    return al * X_0(u, a, b) + be * X_0(u, b, a)
def Z_0(p: Nat, a: Nat, k: Nat, b: Nat) -> Real:
    return XT_0(zm(0, p), a, b) if k == zk(0, p) else 0
def PZ_0(p: Nat, a: Nat, k: Nat, b: Nat) -> Real:
    return (2 * Z_0(p, a, k, b) - 2 * Z_0(p, k, a, b) - Z_0(p, k, b, a) - Z_0(p, b, a, k) + Z_0(p, a, b, k) + Z_0(p, b, k, a)) / 6
def G0_0(u: Nat, k: Nat, v: Nat, l: Nat) -> Real:
    return ((sum((om(0, s3(0, a, k, b)) * XT_0(u, a, b) * (2 * XT_0(v, a, b) + XT_0(v, b, a)) for a in range(M(0)) for b in range(M(0)))) if k == l else 0) + sum((om(0, s3(0, l, k, b)) * XT_0(u, l, b) * (-2 * XT_0(v, k, b) - XT_0(v, b, k)) for b in range(M(0)))) + sum((om(0, s3(0, a, k, l)) * XT_0(u, a, l) * (XT_0(v, a, k) - XT_0(v, k, a)) for a in range(M(0))))) / 6
@table(nz(0), nz(0))
def G3_0(p: Nat, q: Nat) -> Real:
    return G0_0(zm(0, p), zk(0, p), zm(0, q), zk(0, q))
@table(n3(0), nz(0))
def H3_0(j: Nat, p: Nat) -> Real:
    return 2 * PZ_0(p, T3(0, j, 0), T3(0, j, 1), T3(0, j, 2)) - sum((Y3(0, j, q) * G3_0(p, q) for q in range(nz(0)))) - Y3(0, j, p)
@table(n3(0), n3(0))
def F3_0(i: Nat, j: Nat) -> Real:
    return kd(i, j) * (dd(0, T3(0, i, 0)) + dd(0, T3(0, i, 1)) + dd(0, T3(0, i, 2)) + e0(0)) + sum((Y3(0, i, p) * H3_0(j, p) for p in range(nz(0)))) + 100000 * con(0, i, j)
assert psd(nr(0), lambda i, j: kd(i, j) - sum((W(0, i, u) * W(0, j, v) * K_0(u, v) for u in range(nr(0)) for v in range(nr(0))))) and psd(n2(0), lambda i, j: F2_0(i, j)) and psd(n3(0), lambda i, j: F3_0(i, j))
@table(12 * un(0))
def row_0(n: Nat) -> Real:
    return sum((0 if uc(0, n) == 0 or uc(0, m) == 0 else uc(0, n) * uc(0, m) * hel(0, n, m) for m in range(12 * un(0))))
assert all((all((uA(0, n, i, j) == uA(0, n, j, i) for i in range(3) for j in range(3))) and psd(3, lambda i, j: uA(0, n, i, j) - kd(i, j) / 1000) for n in range(12 * un(0)))) and sum((row_0(n) for n in range(12 * un(0)))) < 0
# Left out here: 91 repetitive lines, which define GI_1, GH_1, G_1, RH_1, F_1, I2_1, K0_1, KT_1, KS_1, KYt_1, KY_1, K1_1 and more.

assert eps(1) <= 1e-06 and eps(2) <= 1e-05
assert upper(0) <= -45.7367057 and -50.7921454 <= lower(0)
assert upper(1) <= -29.5782184 and -34.5938325 <= lower(1)
```

The certificate's arrays, by value or by size: wn = [1, 51, 36]; gn = [0, 7067959, 950616]; dg: 63; ne = 63; rn = 16; wc: 3 × 51; wa: 3 × 51; eps = [0.0, 1.6078504373191473e-07, 1.438879781158533e-06]; gh = [0.0, 3e-06, 2e-05]; ea: 63; eb: 63; rc: 16; ra: 16; M = [405, 321]; pe: 2 × 1897; px: 2 × 1897; py: 2 × 1897; pz: 2 × 1897; ni = [3865, 3775]; iop: 2 × 3865; ipr: 2 × 3865; iid: 2 × 4 × 1897; lo: 2 × 830; ln: 2 × 830; lp: 2 × 172894; dn: 2 × 405; en = [61216763, 77163835]; lc: 2 × 172894; L: 2 × 405 × 405; BB: 2 × 415 × 415; delta = [0.78, 0.45]; nq = [1197, 1270]; qe: 2 × 1270; qf: 2 × 1270; qi: 2 × 1270; nd = [15752, 12309]; dq: 2 × 15752 × 3; did: 2 × 405 × 405; dlo: 2 × 15752; dln: 2 × 15752; dmax = [2905, 2252]; nr = [50, 45]; nx = [50, 52]; npair = [32046, 30091]; pm: 2 × 32046; pn: 2 × 32046; hi: 2 × 50; cn: 2 × 50 × 405; cp: 2 × 50 × 405; co: 2 × 50 × 405; an = [77, 67]; ae: 2 × 77; ah: 2 × 77; ak: 2 × 77; am: 2 × 77 × 5; cf: 2 × 282818; cs: 2 × 50; W: 2 × 50 × 50; ac: 2 × 3 × 77; ox: 2 × 405; oy: 2 × 405; gs: 2 × 405; os: 2 × 405; n2 = [1, 9]; T2: 2 × 9 × 2; n3 = [46, 90]; T3: 2 × 90 × 3; J: 2 × 90 × 4; nz = [900, 900]; zm: 2 × 900; zk: 2 × 900; sg: 2 × 405; Y2: 2 × 9 × 52; Y3: 2 × 90 × 900; un = [75, 45]; upq: 2 × 200 × 2; uA0: 2 × 200 × 3 × 3; ub0: 2 × 200 × 3; uc0: 2 × 200 × 2; upper = [-45.7367057800293, -29.578218460083008].

## Proof

Comments that start with `-->` or `/->` are Lean's own output: what is new in the first goal and its hypotheses before the next tactic, apart from very long entries. In them, … is a subterm that hasn't changed since that goal or hypothesis was last shown.

```lean
-- Left out here: 13 repetitive declarations (okU, okR, ok1a, …, GD).
noncomputable section
open MeasureTheory Numerics Finset Real
section
variable {E F:Type} [NormedAddCommGroup E] [NormedAddCommGroup F] {f g:E→ℝ}
@[fun_prop] def PG (f:E→ℝ) : Prop := ∀ g:E→ℝ, GD g → GD fun x=>f x*g x
lemma GD.zero : GD fun _:E=>(0:ℝ) := ⟨continuous_const,0,1,by simp⟩
lemma GD.cg (h:GD f) (e:∀ x,f x=g x) : GD g := funext e ▸ h
lemma GD.add (h:GD f) (k:GD g) : GD fun x=>f x+g x := by
  obtain ⟨c,C,e,a,b,h⟩:=h; obtain ⟨c',D,e',a',b',k⟩:=k
  --> c : Continuous f;  C e : ℝ;  a : 0 ≤ C;  b : 0 < e;  h : ∀ (x : E), |f x| ≤ C * rexp (-e * ‖x‖ ^ 2)
  --> c' : Continuous g;  D e' : ℝ;  a' : 0 ≤ D;  b' : 0 < e'
  --> k : ∀ (x : E), |g x| ≤ D * rexp (-e' * ‖x‖ ^ 2)
  refine ⟨c.add c',C+D,min e e',by positivity,by positivity,fun x=>(abs_add_le _ _).trans ?_⟩
  --> x : E  ⊢ |f x| + |g x| ≤ (C + D) * rexp (-min e e' * ‖x‖ ^ 2)
  rw [add_mul]; /-> ⊢ |f x| + |g x| ≤ C * rexp (-min e e' * ‖x‖ ^ 2) + D * rexp (-min e e' * ‖x‖ ^ 2) -/ refine add_le_add ((h x).trans ?_) ((k x).trans ?_) <;> gcongr <;> simp
lemma PG.bd (c:Continuous f) (B:ℝ) (h:∀ x,|f x|≤B) : PG f := by
  rintro g ⟨c',C,e,a,b,k⟩
  --> g : E → ℝ;  c' : Continuous g;  C e : ℝ;  a : 0 ≤ C;  b : 0 < e
  --> k : ∀ (x : E), |g x| ≤ C * rexp (-e * ‖x‖ ^ 2)  ⊢ GD fun x => f x * g x
  have := (abs_nonneg _).trans (h 0)
  --> this : 0 ≤ B
  refine ⟨c.mul c',B*C,e,by positivity,b,fun x=>?_⟩
  --> x : E  ⊢ |(fun x => f x * g x) x| ≤ B * C * rexp (-e * ‖x‖ ^ 2)
  rw [abs_mul,mul_assoc]; /-> ⊢ |f x| * |g x| ≤ B * (C * rexp (-e * ‖x‖ ^ 2)) -/ exact mul_le_mul (h x) (k x) (abs_nonneg _) this
lemma GD.bd (h:GD f) : ∃ B,∀ x,|f x|≤B := by
  obtain ⟨c,C,e,a,b,h⟩:=h
  --> c : Continuous f;  C e : ℝ;  a : 0 ≤ C;  b : 0 < e;  h : ∀ (x : E), |f x| ≤ C * rexp (-e * ‖x‖ ^ 2)
  exact ⟨C,fun x=>(h x).trans (mul_le_of_le_one_right a (by simp; /-> x : E  ⊢ 0 ≤ e * ‖x‖ ^ 2 -/ positivity))⟩
lemma GD.pg (h:GD f) : PG f := h.bd.elim (PG.bd h.1)
lemma GD.pm (h:GD g) (k:PG f) : GD fun x=>f x*g x := k g h
lemma GD.mul (h:GD f) (k:GD g) : GD fun x=>f x*g x := k.pm h.pg
@[fun_prop] lemma PG.const (c:ℝ) : PG fun _:E=>c := PG.bd continuous_const |c| (by simp)
lemma GD.cm (h:GD f) (c:ℝ) : GD fun x=>c*f x := h.pm (PG.const c)
@[fun_prop] lemma PG.add (h:PG f) (k:PG g) : PG fun x=>f x+g x := fun u a=>((h u a).add (k u a)).cg fun x=>by ring
@[fun_prop] lemma PG.mul (h:PG f) (k:PG g) : PG fun x=>f x*g x := fun u a=>(h _ (k u a)).cg fun x=>by ring
lemma GD.sub (h:GD f) (k:GD g) : GD fun x=>f x-g x := (h.add (k.cm (-1))).cg fun x=>by ring
lemma GD.sq (h:GD f) : GD fun x=>f x^2 := (h.mul h).cg fun x=>by ring
lemma GD.abs (h:GD f) : GD fun x=>|f x| := ⟨h.1.abs,by simpa only [abs_abs] using h.2⟩
@[fun_prop] lemma PG.pow (h:PG f) (n:ℕ) : PG fun x=>f x^n := by
  induction n with
  | zero => simpa using PG.const 1
  | succ n i => exact i.mul h
lemma GD.sum {ι} (s:Finset ι) {f:ι→E→ℝ} (h:∀ i∈s,GD (f i)) : GD fun x=>∑ i∈s,f i x := by
  simpa only [←Finset.sum_apply] using Finset.sum_induction f GD (fun _ _=>GD.add) GD.zero h
lemma PG.ex (c:Continuous f) (K:ℝ) (h:∀ x,|f x|≤exp (K*‖x‖)) : PG f := by
  rintro g ⟨c',C,e,a,b,k⟩
  --> g : E → ℝ;  c' : Continuous g;  C e : ℝ;  a : 0 ≤ C;  b : 0 < e
  --> k : ∀ (x : E), |g x| ≤ C * rexp (-e * ‖x‖ ^ 2)  ⊢ GD fun x => f x * g x
  refine ⟨c.mul c',C*exp (K^2/(2*e)),e/2,by positivity,by positivity,fun x=>?_⟩
  --> x : E  ⊢ |(fun x => f x * g x) x| ≤ C * rexp (K ^ 2 / (2 * e)) * rexp (-(e / 2) * ‖x‖ ^ 2)
  rw [abs_mul]; refine (mul_le_mul (h x) (k x) (abs_nonneg _) (exp_pos _).le).trans ?_
  --> ⊢ rexp (K * ‖x‖) * (C * rexp (-e * ‖x‖ ^ 2)) ≤ C * rexp (K ^ 2 / (2 * e)) * rexp (-(e / 2) * ‖x‖ ^ 2)
  rw [mul_left_comm,mul_assoc,←exp_add,←exp_add]; gcongr C*exp ?_
  --> ⊢ K * ‖x‖ + -e * ‖x‖ ^ 2 ≤ K ^ 2 / (2 * e) + -(e / 2) * ‖x‖ ^ 2
  have : K*‖x‖-e/2*‖x‖^2≤K^2/(2*e) := by rw [le_div_iff₀ (by positivity)]; /-> ⊢ (K * ‖x‖ - e / 2 * ‖x‖ ^ 2) * (2 * e) ≤ K ^ 2 -/ nlinarith [sq_nonneg (K-e*‖x‖)]
  linarith
variable [NormedSpace ℝ E] [FiniteDimensional ℝ E] [NormedSpace ℝ F]
lemma PG.lin (l:E→L[ℝ]ℝ) : PG fun x=>l x := PG.ex l.continuous ‖l‖ fun x=>(l.le_opNorm x).trans (by linarith [add_one_le_exp (‖l‖*‖x‖)])
lemma PG.elin (l:E→L[ℝ]ℝ) : PG fun x=>exp (l x) := PG.ex (by fun_prop) ‖l‖ fun x=>by simpa using (le_abs_self _).trans (l.le_opNorm x)
lemma GD.comp (h:GD f) (l:F≃L[ℝ]E) : GD fun x=>f (l x) := by
  obtain ⟨c,C,e,a,b,h⟩:=h
  --> c : Continuous f;  C e : ℝ;  a : 0 ≤ C;  b : 0 < e;  h : ∀ (x : E), |f x| ≤ C * rexp (-e * ‖x‖ ^ 2)
  obtain ⟨K,p,k⟩:=l.symm.toContinuousLinearMap.bound
  --> K : ℝ;  p : 0 < K;  k : ∀ (x : E), ‖↑l.symm x‖ ≤ K * ‖x‖
  refine ⟨by fun_prop,C,e/K^2,a,by positivity,fun x=>(h _).trans ?_⟩
  --> x : F  ⊢ C * rexp (-e * ‖l x‖ ^ 2) ≤ C * rexp (-(e / K ^ 2) * ‖x‖ ^ 2)
  have : ‖x‖/K≤‖l x‖ := by rw [div_le_iff₀' p]; /-> ⊢ ‖x‖ ≤ K * ‖l x‖ -/ simpa using k (l x)
  gcongr C*exp ?_
  --> ⊢ -e * ‖l x‖ ^ 2 ≤ -(e / K ^ 2) * ‖x‖ ^ 2
  calc _ ≤ -(e*(‖x‖/K)^2) := by rw [neg_mul]; /-> ⊢ -(e * ‖l x‖ ^ 2) ≤ -(e * (‖x‖ / K) ^ 2) -/ gcongr
    _ = _ := by ring
lemma GD.int [MeasurableSpace E] [BorelSpace E] {μ:Measure E} [μ.IsAddHaarMeasure] [Nontrivial E] (h:GD f) : Integrable f μ := by
  obtain ⟨c,C,e,a,b,h⟩:=h
  --> c : Continuous f;  C e : ℝ;  a : 0 ≤ C;  b : 0 < e;  h : ∀ (x : E), |f x| ≤ C * rexp (-e * ‖x‖ ^ 2)
  refine Integrable.mono' (Integrable.const_mul ?_ C) c.aestronglyMeasurable (.of_forall h)
  --> ⊢ Integrable (fun x => rexp (-e * ‖x‖ ^ 2)) μ
  rw [integrable_fun_norm_addHaar μ (f:=fun r=>exp (-e*r^2))]
  --> ⊢ IntegrableOn (fun y => y ^ (Module.finrank ℝ E - 1) • rexp (-e * y ^ 2)) (Set.Ioi 0) volume
  simpa using integrableOn_rpow_mul_exp_neg_mul_sq b (s:=(Module.finrank ℝ E-1:ℕ)) (lt_of_lt_of_le (by norm_num) (Nat.cast_nonneg _))
def LD (v:E) (f g:E→ℝ) : Prop := ∀ x,HasDerivAt (fun t:ℝ=>f (x+t•v)) (g x) 0
variable {v:E} {f' g':E→ℝ}
lemma LD.cg (h:LD v f f') (e:∀ x,f' x=g' x) : LD v f g' := funext e ▸ h
lemma LD.const (c:ℝ) : LD v (fun _=>c) fun _=>0 := fun _=>hasDerivAt_const _ _
lemma LD.add (h:LD v f f') (k:LD v g g') : LD v (fun x=>f x+g x) fun x=>f' x+g' x := fun x=>(h x).add (k x)
lemma LD.mul (h:LD v f f') (k:LD v g g') : LD v (fun x=>f x*g x) fun x=>f' x*g x+f x*g' x := fun x=>((h x).mul (k x)).congr_deriv (by simp)
lemma LD.cm (h:LD v f f') (c:ℝ) : LD v (fun x=>c*f x) fun x=>c*f' x := fun x=>(h x).const_mul c
lemma LD.exp (h:LD v f f') : LD v (fun x=>exp (f x)) fun x=>exp (f x)*f' x := fun x=>(h x).exp.congr_deriv (by simp)
lemma LD.sum {ι} (s:Finset ι) {f g:ι→E→ℝ} (h:∀ i∈s,LD v (f i) (g i)) : LD v (fun x=>∑ i∈s,f i x) fun x=>∑ i∈s,g i x := fun x=>HasDerivAt.fun_sum fun i a=>h i a x
lemma LD.fd (h:LD v f f') (d:Differentiable ℝ f) (x) : fderiv ℝ f x v=f' x := HasDerivAt.unique ((d x).hasFDerivAt.hasLineDerivAt v) (h x)
lemma LD.lin (l:E→L[ℝ]ℝ) : LD v (fun x=>l x) fun _=>l v := fun _=>l.hasFDerivAt.hasLineDerivAt v
lemma LD.int [MeasurableSpace E] [BorelSpace E] {μ:Measure E} [μ.IsAddHaarMeasure] (h:LD v f g) (a:Integrable f μ) (b:Integrable g μ) : ∫ x,g x ∂μ=0 := …  -- left out, as it's much like another proof
end
abbrev X3 := Fin 3→Space
abbrev V3 := Fin 3→ℝ
lemma gd_g {e:ℝ} (h:0<e) : GD fun x:Space=>exp (-e*‖x‖^2) := ⟨by fun_prop,1,e,by simp,h,by simp⟩
lemma int_div {f:Space→ℝ} (h:Integrable f) (b:∃ B,∀ x,|f x|≤B) (p:Space) (n:ℕ) (hn:n≤2) : Integrable fun x=>f x/‖x-p‖^n := by
  obtain ⟨B,b⟩:=b
  --> B : ℝ;  b : ∀ (x : Space), |f x| ≤ B
  have B0 := (abs_nonneg _).trans (b 0)
  --> B0 : 0 ≤ B
  have k : Integrable fun x:Space=>exp (-1*‖x‖^2)/‖x‖^n := by
    rw [integrable_fun_norm_addHaar volume (f:=fun r=>exp (-1*r^2)/r^n)]
    --> ⊢ IntegrableOn (fun y => y ^ (Module.finrank ℝ Space - 1) • (rexp (-1 * y ^ 2) / y ^ n)) (Set.Ioi 0) volume
    refine (integrableOn_rpow_mul_exp_neg_mul_sq one_pos (s:=(2-n:ℕ)) (lt_of_lt_of_le (by norm_num) (Nat.cast_nonneg _))).congr_fun (fun r (a:0<r)=>?_) measurableSet_Ioi
    --> r : ℝ;  a : 0 < r
    --> ⊢ (fun x => x ^ ↑(2 - n) * rexp (-1 * x ^ 2)) r = r ^ (Module.finrank ℝ Space - 1) • (rexp (-1 * r ^ 2) / r ^ n)
    simp only [rpow_natCast,pow_sub₀ r a.ne' hn]; simp; /-> ⊢ r ^ 2 * (r ^ n)⁻¹ * rexp (-r ^ 2) = r ^ 2 * (rexp (-r ^ 2) / r ^ n) -/ ring
  refine (h.abs.add ((k.comp_sub_right p).const_mul (B*exp 1))).mono' (h.aemeasurable.div (by fun_prop)).aestronglyMeasurable (.of_forall fun x=>?_)
  --> x : Space
  --> ⊢ ‖f x / ‖x - p‖ ^ n‖ ≤ ((fun a => |f a|) + fun x => B * rexp 1 * (rexp (-1 * ‖x - p‖ ^ 2) / ‖x - p‖ ^ n)) x
  simp only [norm_div,norm_pow,norm_norm,Pi.add_apply]; rw [norm_eq_abs]
  --> ⊢ |f x| / ‖x - p‖ ^ n ≤ |f x| + B * rexp 1 * (rexp (-1 * ‖x - p‖ ^ 2) / ‖x - p‖ ^ n)
  rcases le_total 1 ‖x-p‖ with a|a
  --> a : 1 ≤ ‖x - p‖
  · exact le_add_of_le_of_nonneg (div_le_self (abs_nonneg _) (one_le_pow₀ a)) (by positivity)
  --> a : ‖x - p‖ ≤ 1
  · refine le_add_of_nonneg_of_le (abs_nonneg _) ?_
    --> ⊢ |f x| / ‖x - p‖ ^ n ≤ B * rexp 1 * (rexp (-1 * ‖x - p‖ ^ 2) / ‖x - p‖ ^ n)
    rw [←mul_div_assoc,mul_assoc,←exp_add]; gcongr
    --> ⊢ |f x| ≤ B * rexp (1 + -1 * ‖x - p‖ ^ 2)
    exact (b x).trans (le_mul_of_one_le_right B0 (one_le_exp (by nlinarith [norm_nonneg (x-p)])))
lemma GD.d1 {f:X3→ℝ} (h:GD f) (i) (p:Space) : Integrable fun x=>f x/‖x i-p‖ := by
  obtain ⟨c,C,e,a,b,h⟩:=h
  --> c : Continuous f;  C e : ℝ;  a : 0 ≤ C;  b : 0 < e;  h : ∀ (x : X3), |f x| ≤ C * rexp (-e * ‖x‖ ^ 2)
  have g:=gd_g (e:=e/3) (by positivity)
  --> g : GD fun x => rexp (-(e / 3) * ‖x‖ ^ 2)
  have k:=Integrable.fintype_prod fun j:Fin 3=>int_div g.int g.bd p (if j=i then 1 else 0) (by split_ifs <;> simp)
  --> k : Integrable (fun x => ∏ i_1, rexp (-(e / 3) * ‖x i_1‖ ^ 2) / ‖x i_1 - p‖ ^ if i_1 = i then 1 else 0) (Measure.pi fun j => volume)
  refine (k.const_mul C).mono' (Measurable.aestronglyMeasurable (by fun_prop)) (.of_forall fun x=>?_)
  --> x : Fin 3 → Space
  --> ⊢ ‖f x / ‖x i - p‖‖ ≤ C * ∏ i_1, rexp (-(e / 3) * ‖x i_1‖ ^ 2) / ‖x i_1 - p‖ ^ if i_1 = i then 1 else 0
  rw [prod_div_distrib,←exp_sum]; simp only [pow_ite,pow_one,pow_zero,prod_ite_eq',mem_univ,if_true,norm_div,norm_norm]
  --> ⊢ ‖f x‖ / ‖x i - p‖ ≤ C * (rexp (∑ x_1, -(e / 3) * ‖x x_1‖ ^ 2) / ‖x i - p‖)
  rw [←mul_div_assoc]; gcongr; refine (h x).trans ?_; gcongr
  --> ⊢ -e * ‖x‖ ^ 2 ≤ ∑ x_1, -(e / 3) * ‖x x_1‖ ^ 2
  have q (j) : e*‖x j‖^2≤e*‖x‖^2 := by gcongr; /-> ⊢ ‖x j‖ ≤ ‖x‖ -/ exact norm_le_pi_norm x j
  rw [Fin.sum_univ_three]; /-> ⊢ -e * ‖x‖ ^ 2 ≤ -(e / 3) * ‖x 0‖ ^ 2 + -(e / 3) * ‖x 1‖ ^ 2 + -(e / 3) * ‖x 2‖ ^ 2 -/ linarith [q 0,q 1,q 2]
instance : (volume:Measure X3).IsAddHaarMeasure := Measure.pi.isAddHaarMeasure _
lemma GD.d2 {f:X3→ℝ} (h:GD f) (i j) (n:i≠j) : Integrable fun x=>f x/‖x i-x j‖ := by
  let l:X3→ₗ[ℝ]X3:=LinearMap.pi fun k=>if k=i then (LinearMap.proj j:X3→ₗ[ℝ]Space)-(LinearMap.proj i:X3→ₗ[ℝ]Space) else LinearMap.proj k
  have v:Function.Involutive l := fun x=>funext fun k=>by by_cases e:k=i <;> simp [l,e,n.symm]
  let e:=(LinearEquiv.ofInvolutive l v).toContinuousLinearEquiv
  have a:=(h.comp e).d1 i 0
  --> a : Integrable (fun x => f (e x) / ‖x i - 0‖) volume
  have b:Integrable (fun x=>f (e x)/‖x i-0‖) (volume.map e) := by
    rw [Measure.isAddLeftInvariant_eq_smul (volume.map e) volume]; /-> ⊢ Integrable (fun x => f (e x) / ‖x i - 0‖) ((Measure.map (⇑e) volume).addHaarScalarFactor volume • volume) -/ exact a.smul_measure_nnreal
  refine (b.comp_measurable e.continuous.measurable).congr (.of_forall fun x=>?_)
  --> x : X3  ⊢ ((fun x => f (e x) / ‖x i - 0‖) ∘ ⇑e) x = (fun x => f x / ‖x i - x j‖) x
  change f (l (l x))/‖l x i-0‖=_
  --> ⊢ f (l (l x)) / ‖l x i - 0‖ = (fun x => f x / ‖x i - x j‖) x
  rw [v x]; /-> ⊢ f x / ‖l x i - 0‖ = (fun x => f x / ‖x i - x j‖) x -/ simp [l,norm_sub_rev]
def ez (z:ℝ) : Space := !₂[0,0,z]
def cvec (t:ℕ) (x:X3) : Space := ∑ i:Fin 3,cw t i•x i-ez (cz t)
@[simp] lemma ez0 : ez 0=0 := by ext i; fin_cases i <;> rfl
lemma GD.dc {f:X3→ℝ} (h:GD f) (t) (a:t<9) : Integrable fun x=>f x/‖cvec t x‖ := by
  interval_cases t <;> simp [cvec,cw,cz,kd,Fin.sum_univ_three,←sub_eq_add_neg,neg_add_eq_sub,-ite_smul] <;> first | (with_reducible exact h.d1 _ _) | ((with_reducible apply h.d2);decide)
def pot (x:X3) : ℝ := coulomb nuclei x+nuclearRepulsion nuclei
lemma pot1 (x:X3) : pot x=5+(1/‖x 0-x 1‖+1/‖x 1-x 2‖+1/‖x 2-x 0‖)-∑ i,(7/‖x i-ez (-0.175)‖+1/‖x i-ez 1.225‖) := by
  have a:nuclearRepulsion nuclei=5 := by
    simp [nuclearRepulsion,nuclei,EuclideanSpace.norm_eq,Fin.sum_univ_three,sqrt_sq_eq_abs]; /-> ⊢ 7 / |-0.175 - 1.225| = 5 -/ norm_num
  rw [pot,a]
  --> ⊢ coulomb nuclei x + 5 = …
  simp [coulomb,nuclei,Fin.sum_univ_three,ez,show Iio (0:Fin 3)=∅ by decide,show Iio (1:Fin 3)={0} by decide,show Iio (2:Fin 3)={0,1} by decide,norm_sub_rev (x 1) (x 0),norm_sub_rev (x 2) (x 1)]; ring
lemma pot2 (x:X3) (f:ℝ) : pot x*f=5*f+∑ t∈range 9,cq t*(f/‖cvec t x‖) := by
  simp [pot1,sum_range_succ,cq,cvec,cw,cz,kd,Fin.sum_univ_three,←sub_eq_add_neg,neg_add_eq_sub,-ite_smul]; norm_num; ring
lemma GD.pot {f:X3→ℝ} (h:GD f) : Integrable fun x=>pot x*f x := by
  simp only [pot2]; /-> ⊢ Integrable (fun x => 5 * f x + ∑ t ∈ range 9, cq t * (f x / ‖cvec t x‖)) volume -/ exact (h.cm 5).int.add (integrable_finset_sum _ fun t a=>(h.dc t (mem_range.1 a)).const_mul _)
lemma icg {α} [MeasurableSpace α] {μ:Measure α} {f g:α→ℝ} (h:∀ x,f x=g x) : ∫ x,f x ∂μ=∫ x,g x ∂μ := by simp only [h]
lemma MeasureTheory.Integrable.cg {α} [MeasurableSpace α] {μ:Measure α} {f g:α→ℝ} (i:Integrable f μ) (h:∀ x,f x=g x) : Integrable g μ := funext h ▸ i
def Sys (s:ℕ) : Particles 3 := (molecule 3 2 nuclei).restrict fun ψ=>PureSpin 2 ψ ∧ HasAxialMomentum 0 ψ ∧ HasSign (fun r => !₂[r 0, -r 1, r 2]) ((-1)^s) ψ

end
noncomputable section
set_option maxHeartbeats 1000000
open MeasureTheory Numerics Finset Real

namespace Up
open Matrix
abbrev M3 := Matrix (Fin 3) (Fin 3) ℝ
def ga (A:M3) (b v:V3) : ℝ := exp (-(v⬝ᵥA*ᵥv)+2*(b⬝ᵥv))
def af (l:ℝ×V3) (v:V3) : ℝ := l.1+l.2⬝ᵥv
def dl (b:V3) : V3→L[ℝ]ℝ := LinearMap.toContinuousLinearMap ⟨⟨fun v=>b⬝ᵥv,by simp⟩,by simp⟩
@[fun_prop] lemma pg_af (l) : PG (af l) := (PG.const _).add (PG.lin (dl l.2))
lemma ld_af (l v) : LD v (af l) fun _=>l.2⬝ᵥv := ((LD.const l.1).add (LD.lin (dl l.2))).cg fun _=>zero_add _
variable {A C:M3}
lemma sy (h:A.PosDef) (u v:V3) : u⬝ᵥA*ᵥv=v⬝ᵥA*ᵥu := by
  have : Aᵀ=A := h.1
  rw [dotProduct_mulVec,←mulVec_transpose,this,dotProduct_comm]
lemma ld_ga (h:A.PosDef) (b v) : LD v (ga A b) fun x=>ga A b x*(2*(b⬝ᵥv)-2*(x⬝ᵥA*ᵥv)) := by
  have a:LD v (fun x=>x⬝ᵥA*ᵥx) fun x=>v⬝ᵥA*ᵥx+x⬝ᵥA*ᵥv := (LD.sum univ fun i _=>(LD.lin (v:=v) (ContinuousLinearMap.proj i)).mul (LD.lin (dl (A i)))).cg fun x=>sum_add_distrib
  have := ((a.cm (-1)).add ((LD.lin (dl b)).cm 2)).exp
  --> this : LD v (fun x => rexp (-1 * x ⬝ᵥ A *ᵥ x + 2 * (dl b) x)) fun x => rexp (-1 * x ⬝ᵥ A *ᵥ x + 2 * (dl b) x) * (-1 * (v ⬝ᵥ A *ᵥ x + x ⬝ᵥ A *ᵥ v) + 2 * (dl b) v)
  simp only [neg_one_mul] at this
  --> this : LD v (fun x => rexp (-(x ⬝ᵥ A *ᵥ x) + 2 * (dl b) x)) fun x => rexp (-(x ⬝ᵥ A *ᵥ x) + 2 * (dl b) x) * (-(v ⬝ᵥ A *ᵥ x + x ⬝ᵥ A *ᵥ v) + 2 * (dl b) v)
  refine this.cg fun x=>?_
  --> x : V3  ⊢ rexp (-(x ⬝ᵥ A *ᵥ x) + 2 * (dl b) x) * (-(v ⬝ᵥ A *ᵥ x + x ⬝ᵥ A *ᵥ v) + 2 * (dl b) v) = …
  rw [sy h v]; change ga A b x*(_+2*(b⬝ᵥv))=_; /-> ⊢ ga A b x * (-(x ⬝ᵥ A *ᵥ v + x ⬝ᵥ A *ᵥ v) + 2 * b ⬝ᵥ v) = ga A b x * (2 * b ⬝ᵥ v - 2 * x ⬝ᵥ A *ᵥ v) -/ ring
open MatrixOrder in
lemma fac (h:A.PosDef) : ∃ B:M3,B.det≠0 ∧ |B.det|=√A.det ∧ ∀ v,ga A 0 v=∏ i,exp (-1*(B*ᵥv) i^2) := by
  obtain ⟨B,e⟩:=CStarAlgebra.nonneg_iff_eq_star_mul_self.1 h.posSemidef.nonneg
  --> B : Matrix (Fin 3) (Fin 3) ℝ;  e : A = star B * B
  change A=Bᵀ*B at e
  have d:A.det=B.det^2 := by simp [e,sq]
  refine ⟨B,fun z=>by simpa [d,z] using h.det_pos,by rw [d,sqrt_sq_eq_abs],fun v=>?_⟩
  --> v : V3
  rw [←exp_sum,ga,e,←mulVec_mulVec,dotProduct_mulVec,vecMul_transpose]; /-> ⊢ rexp (-(B *ᵥ v ⬝ᵥ B *ᵥ v) + 2 * 0 ⬝ᵥ v) = rexp (∑ x, -1 * (B *ᵥ v) x ^ 2) -/ simp [dotProduct,sq]
lemma gd_ga (h:A.PosDef) (b) : GD (ga A b) := by
  obtain ⟨B,n,-,e⟩:=fac h
  --> B : M3;  n : det B ≠ 0;  e : ∀ (v : V3), ga A 0 v = ∏ i, rexp (-1 * (B *ᵥ v) i ^ 2)
  have a:=((gd_g one_pos).comp (EuclideanSpace.equiv (Fin 3) ℝ).symm).comp (B.toLinearEquiv' (invertibleOfIsUnitDet B n.isUnit)).toContinuousLinearEquiv
  --> a : GD fun x => rexp (-1 * ‖(EuclideanSpace.equiv (Fin 3) ℝ).symm ((toLinearEquiv' B (invertibleOfIsUnitDet B ⋯)).toContinuousLinearEquiv x)‖ ^ 2)
  have a:GD (ga A 0) := a.cg fun v=>by rw [e,EuclideanSpace.real_norm_sq_eq,Finset.mul_sum,exp_sum]; /-> v : Fin 3 → ℝ  ⊢ ∏ x, rexp (-1 * ((EuclideanSpace.equiv (Fin 3) ℝ).symm ((toLinearEquiv' B (invertibleOfIsUnitDet B ⋯)).toContinuousLinearEquiv v)).ofLp x ^ 2) = ∏ i, rexp (-1 * (B *ᵥ v) i ^ 2) -/ rfl
  refine (a.pm ((PG.elin (dl b)).pow 2)).cg fun v=>?_
  --> v : V3  ⊢ rexp ((dl b) v) ^ 2 * ga A 0 v = ga A b v
  change exp (b⬝ᵥv)^2*_=_
  --> ⊢ rexp (b ⬝ᵥ v) ^ 2 * ga A 0 v = ga A b v
  simp [ga,sq,←exp_add]; /-> ⊢ b ⬝ᵥ v + b ⬝ᵥ v + -(v ⬝ᵥ A *ᵥ v) = -(v ⬝ᵥ A *ᵥ v) + 2 * b ⬝ᵥ v -/ ring
lemma i0 (h:A.PosDef) (c:A*C=1) (b) : ∫ v,ga A b v=√π^3/√A.det*exp (b⬝ᵥC*ᵥb) := by
  have q (v) : ga A b (v+C*ᵥb)=ga A 0 v*exp (b⬝ᵥC*ᵥb) := by
    simp only [ga,←exp_add,mulVec_add,dotProduct_add,add_dotProduct,sy h (C*ᵥb) v,mulVec_mulVec,c,one_mulVec,zero_dotProduct,dotProduct_comm _ b]; congr 1; /-> ⊢ -(v ⬝ᵥ A *ᵥ v + b ⬝ᵥ v + (b ⬝ᵥ v + b ⬝ᵥ C *ᵥ b)) + 2 * (b ⬝ᵥ v + b ⬝ᵥ C *ᵥ b) = -(v ⬝ᵥ A *ᵥ v) + 2 * 0 + b ⬝ᵥ C *ᵥ b -/ ring
  rw [←integral_add_right_eq_self _ (C*ᵥb),icg q,integral_mul_const]; congr 1
  --> ⊢ ∫ (a : V3), ga A 0 a ∂volume = √π ^ 3 / √(det A)
  obtain ⟨B,n,d,e⟩:=fac h
  --> B : M3;  n : det B ≠ 0;  d : |det B| = √(det A)
  --> e : ∀ (v : V3), ga A 0 v = ∏ i, rexp (-1 * (B *ᵥ v) i ^ 2)
  have k:=integral_map (μ:=volume) (toLin' B).continuous_of_finiteDimensional.aemeasurable (f:=fun v:V3=>∏ i,exp (-1*v i^2)) (Continuous.aestronglyMeasurable (by fun_prop))
  --> k : ∫ (y : Fin 3 → ℝ), ∏ i, rexp (-1 * y i ^ 2) ∂Measure.map (⇑(toLin' B)) volume = ∫ (x : Fin 3 → ℝ), ∏ i, rexp (-1 * (toLin' B) x i ^ 2)
  rw [icg e]; refine k.symm.trans ?_
  --> ⊢ ∫ (y : Fin 3 → ℝ), ∏ i, rexp (-1 * y i ^ 2) ∂Measure.map (⇑(toLin' B)) volume = √π ^ 3 / √(det A)
  rw [map_matrix_volume_pi_eq_smul_volume_pi n,integral_smul_measure,integral_fintype_prod_volume_eq_pow (fun x:ℝ=>exp (-1*x^2)),integral_gaussian,ENNReal.toReal_ofReal (abs_nonneg _)]
  --> ⊢ |(det B)⁻¹| • √(π / 1) ^ Fintype.card (Fin 3) = √π ^ 3 / √(det A)
  simp [d]; /-> ⊢ (√(det A))⁻¹ * √π ^ 3 = √π ^ 3 / √(det A) -/ ring
def Ex (A:M3) (b:V3) (p:V3→ℝ) := ∫ v,p v*ga A b v
def cv (C:M3) (l k:ℝ×V3) := l.2⬝ᵥC*ᵥk.2/2
lemma Ex_add (h:A.PosDef) (b) {p q:V3→ℝ} (a:PG p) (c:PG q) : Ex A b (fun v=>p v+q v)=Ex A b p+Ex A b q := by
  simp only [Ex,add_mul]; /-> ⊢ ∫ (v : V3), p v * ga A b v + q v * ga A b v = (∫ (v : V3), p v * ga A b v) + ∫ (v : V3), q v * ga A b v -/ exact integral_add ((gd_ga h b).pm a).int ((gd_ga h b).pm c).int
lemma Ex_cm (b) (c:ℝ) (p:V3→ℝ) : Ex A b (fun v=>c*p v)=c*Ex A b p := by simp only [Ex,mul_assoc,integral_const_mul]
lemma stein (h:A.PosDef) (c:A*C=1) (b l) {p q:V3→ℝ} (d:LD (C*ᵥl.2) p q) (a:PG p) (a':PG q) : Ex A b (fun v=>p v*af l v)=af l (C*ᵥb)*Ex A b p+Ex A b q/2 := by
  have hc:C.PosDef := inv_eq_right_inv c ▸ h.inv
  have k:Ex A b (fun v=>q v+(2*af l (C*ᵥb))*p v+(-2)*(p v*af l v))=0 := by
    refine LD.int ((d.mul (ld_ga h b _)).cg fun v=>?_) ((gd_ga h b).pm a).int ((gd_ga h b).pm (by fun_prop)).int
    --> v : Fin 3 → ℝ
    --> ⊢ q v * ga A b v + p v * (ga A b v * (2 * b ⬝ᵥ C *ᵥ l.2 - 2 * v ⬝ᵥ A *ᵥ C *ᵥ l.2)) = (fun v => …) v * ga A b v
    simp only [mulVec_mulVec,c,one_mulVec,af,sy hc b,dotProduct_comm v]; /-> ⊢ q v * ga A b v + p v * (ga A b v * (2 * l.2 ⬝ᵥ C *ᵥ b - 2 * l.2 ⬝ᵥ v)) = (q v + 2 * (l.1 + l.2 ⬝ᵥ C *ᵥ b) * p v + -2 * (p v * (l.1 + l.2 ⬝ᵥ v))) * ga A b v -/ ring
  rw [Ex_add h,Ex_add h,Ex_cm,Ex_cm] at k; /-> k : (Ex A b q + 2 * af l (C *ᵥ b) * Ex A b p + -2 * Ex A b fun v => p v * af l v) = 0 -/ linarith
  --> k : ((Ex A b fun v => q v + 2 * af l (C *ᵥ b) * p v) + Ex A b fun v => -2 * (p v * af l v)) = 0
  --> ⊢ PG q
  all_goals fun_prop
lemma i1 (h:A.PosDef) (c:A*C=1) (b l) : Ex A b (af l)=af l (C*ᵥb)*∫ v,ga A b v := by
  simpa [Ex] using stein h c b l (LD.const 1) (by fun_prop) (by fun_prop)
lemma j2 (h:A.PosDef) (c:A*C=1) (b k l) : Ex A b (fun v=>af k v*af l v)=(af k (C*ᵥb)*af l (C*ᵥb)+cv C k l)*∫ v,ga A b v := by
  rw [stein h c b l (ld_af k _) (by fun_prop) (by fun_prop),i1 h c,Ex,integral_const_mul,cv]; /-> ⊢ af l (C *ᵥ b) * (af k (C *ᵥ b) * ∫ (v : V3), ga A b v) + (k.2 ⬝ᵥ C *ᵥ l.2 * ∫ (a : V3), ga A b a) / 2 = (af k (C *ᵥ b) * af l (C *ᵥ b) + k.2 ⬝ᵥ C *ᵥ l.2 / 2) * ∫ (v : V3), ga A b v -/ ring
lemma i3 (h:A.PosDef) (c:A*C=1) (b j k l) : Ex A b (fun v=>af j v*af k v*af l v)=af l (C*ᵥb)*Ex A b (fun v=>af j v*af k v)+cv C j l*Ex A b (af k)+cv C k l*Ex A b (af j) := by
  rw [stein h c b l (q:=fun v=>2*cv C j l*af k v+2*cv C k l*af j v) (((ld_af j _).mul (ld_af k _)).cg fun v=>by unfold cv; ring),Ex_add h,Ex_cm,Ex_cm]; /-> ⊢ (af l (C *ᵥ b) * Ex A b fun x => af j x * af k x) + (2 * cv C j l * Ex A b (af k) + 2 * cv C k l * Ex A b (af j)) / 2 = … -/ ring
  --> ⊢ PG fun v => 2 * cv C j l * af k v
  all_goals fun_prop
def TT (C:M3) (z:V3) (x y:ℝ) (i j k l:ℝ×V3) := (x+af i z*af j z+cv C i j)*(y+af k z*af l z+cv C k l)+cv C i k*cv C j l+cv C i l*cv C j k+cv C i k*af j z*af l z+cv C i l*af j z*af k z+cv C j k*af i z*af l z+cv C j l*af i z*af k z
lemma i4 (h:A.PosDef) (c:A*C=1) (b x y i j k l) : Ex A b (fun v=>(x+af i v*af j v)*(y+af k v*af l v))=TT C (C*ᵥb) x y i j k l*∫ v,ga A b v := by
  have e:=stein h c b l (q:=fun v=>2*cv C i l*(af j v*af k v)+2*cv C j l*(af i v*af k v)+2*cv C k l*(af i v*af j v)) ((((ld_af i _).mul (ld_af j _)).mul (ld_af k _)).cg fun v=>by unfold cv; ring) (by fun_prop) (by fun_prop)
  --> e : (Ex A b fun v => af i v * af j v * af k v * af l v) = (af l (C *ᵥ b) * Ex A b fun x => af i x * af j x * af k x) + (Ex A b fun v => 2 * cv C i l * (af j v * af k v) + 2 * cv C j l * (af i v * af k v) + 2 * cv C k l * (af i v * af j v)) / 2
  have r (v) : (x+af i v*af j v)*(y+af k v*af l v)=x*y+x*(af k v*af l v)+y*(af i v*af j v)+af i v*af j v*af k v*af l v := by ring
  simp (disch:=fun_prop) only [r,Ex_add h,e,Ex_cm,i3 h c,j2 h c,i1 h c]
  simp only [Ex,integral_const_mul,TT]; ring
lemma sm (h:A.PosDef) (c:A*C=1) (w:V3) (t:ℝ) (g) (hg:g=w⬝ᵥC*ᵥw) : ∃ A' C':M3,A'.PosDef ∧ A'*C'=1 ∧ √A'.det=√A.det*√(1+t^2*g) ∧ (∀ v,v⬝ᵥA'*ᵥv=v⬝ᵥA*ᵥv+t^2*(w⬝ᵥv)^2) ∧ ∀ u v,u⬝ᵥC'*ᵥv=u⬝ᵥC*ᵥv-t^2/(1+t^2*g)*(u⬝ᵥC*ᵥw)*(v⬝ᵥC*ᵥw) := by
  have hc:C.PosDef := inv_eq_right_inv c ▸ h.inv
  have g0:0≤g := hg ▸ hc.posSemidef.dotProduct_mulVec_nonneg w
  let B:=A+t^2•vecMulVec w w
  have p:B.PosDef := h.add_posSemidef ((posSemidef_vecMulVec_self_star w).smul (sq_nonneg t))
  have i:B*B⁻¹=1 := mul_nonsing_inv _ p.det_pos.ne'.isUnit
  have m (u v) : u⬝ᵥB*ᵥv=u⬝ᵥA*ᵥv+t^2*(w⬝ᵥu)*(w⬝ᵥv) := by
    simp [B,dotProduct,mulVec,Fin.sum_univ_three,vecMulVec]; ring
  refine ⟨B,B⁻¹,p,i,?_,fun v=>by rw [m]; ring,fun u v=>?_⟩
  --> ⊢ √(det B) = √(det A) * √(1 + t ^ 2 * g)
  · have : B=A*(1+t^2•vecMulVec (C*ᵥw) w) := by simp [B,mul_add,mul_vecMulVec,c]
    rw [this,det_mul,sqrt_mul h.det_pos.le,hg]; congr 2
    --> ⊢ det (1 + t ^ 2 • vecMulVec (C *ᵥ w) w) = 1 + t ^ 2 * w ⬝ᵥ C *ᵥ w
    generalize C*ᵥw=z
    --> z : Fin 3 → ℝ  ⊢ det (1 + t ^ 2 • vecMulVec z w) = 1 + t ^ 2 * w ⬝ᵥ z
    simp [det_fin_three,vecMulVec,dotProduct,Fin.sum_univ_three]; ring
  --> u v : Fin 3 → ℝ  ⊢ u ⬝ᵥ B⁻¹ *ᵥ v = u ⬝ᵥ C *ᵥ v - t ^ 2 / (1 + t ^ 2 * g) * u ⬝ᵥ C *ᵥ w * v ⬝ᵥ C *ᵥ w
  · have k (u) : v⬝ᵥC*ᵥu=u⬝ᵥB⁻¹*ᵥv+t^2*(u⬝ᵥC*ᵥw)*(w⬝ᵥB⁻¹*ᵥv) := by
      have := m (C*ᵥu) (B⁻¹*ᵥv)
      --> this : C *ᵥ u ⬝ᵥ B *ᵥ B⁻¹ *ᵥ v = C *ᵥ u ⬝ᵥ A *ᵥ B⁻¹ *ᵥ v + t ^ 2 * w ⬝ᵥ C *ᵥ u * w ⬝ᵥ B⁻¹ *ᵥ v
      rwa [sy h,mulVec_mulVec,mulVec_mulVec,i,c,one_mulVec,one_mulVec,dotProduct_comm _ v,dotProduct_comm _ u,sy hc w] at this
    rw [sy hc u v,k u,k w,←hg]; field_simp; /-> ⊢ u ⬝ᵥ B⁻¹ *ᵥ v = u ⬝ᵥ B⁻¹ *ᵥ v + t ^ 2 * u ⬝ᵥ C *ᵥ w * w ⬝ᵥ B⁻¹ *ᵥ v - t ^ 2 * u ⬝ᵥ C *ᵥ w * w ⬝ᵥ B⁻¹ *ᵥ v -/ ring
lemma cxy (h:A.PosDef) (c:A*C=1) (w:V3) (t:ℝ) (g) (hg:g=w⬝ᵥC*ᵥw) (k l) : ∫ v,af k v*af l v*ga A 0 v*exp (-(w⬝ᵥv)^2*t^2)=√π^3/√A.det/√(1+t^2*g)*(af k 0*af l 0+cv C k l-t^2/(1+t^2*g)*((k.2⬝ᵥC*ᵥw)*(l.2⬝ᵥC*ᵥw)/2)) := by
  obtain ⟨B,D,p,i,d,q,r⟩:=sm h c w t g hg
  --> B D : M3;  p : PosDef B;  i : B * D = 1;  d : √(det B) = √(det A) * √(1 + t ^ 2 * g)
  --> q : ∀ (v : Fin 3 → ℝ), v ⬝ᵥ B *ᵥ v = v ⬝ᵥ A *ᵥ v + t ^ 2 * (w ⬝ᵥ v) ^ 2
  --> r : ∀ (u v : Fin 3 → ℝ), u ⬝ᵥ D *ᵥ v = u ⬝ᵥ C *ᵥ v - t ^ 2 / (1 + t ^ 2 * g) * u ⬝ᵥ C *ᵥ w * v ⬝ᵥ C *ᵥ w
  refine (icg fun v=>?_).trans ((j2 p i 0 k l).trans ?_)
  --> v : V3
  --> ⊢ af k v * af l v * ga A 0 v * rexp (-(w ⬝ᵥ v) ^ 2 * t ^ 2) = (fun v => af k v * af l v) v * ga B 0 v
  · rw [mul_assoc]; simp only [ga,q,←exp_add]; congr 2; /-> ⊢ -(v ⬝ᵥ A *ᵥ v) + 2 * 0 ⬝ᵥ v + -(w ⬝ᵥ v) ^ 2 * t ^ 2 = -(v ⬝ᵥ A *ᵥ v + t ^ 2 * (w ⬝ᵥ v) ^ 2) + 2 * 0 ⬝ᵥ v -/ ring
  --> ⊢ (af k (D *ᵥ 0) * af l (D *ᵥ 0) + cv D k l) * ∫ (v : V3), ga B 0 v = …
  · rw [i0 p i,d,cv,r k.2]; simp [cv]; /-> ⊢ (af k 0 * af l 0 + (k.2 ⬝ᵥ C *ᵥ l.2 - t ^ 2 / (1 + t ^ 2 * g) * k.2 ⬝ᵥ C *ᵥ w * l.2 ⬝ᵥ C *ᵥ w) / 2) * (√π ^ 3 / (√(det A) * √(1 + t ^ 2 * g))) = … * (af k 0 * af l 0 + k.2 ⬝ᵥ C *ᵥ l.2 / 2 - …) -/ ring
lemma czz (h:A.PosDef) (c:A*C=1) (w:V3) (t:ℝ) (g) (hg:g=w⬝ᵥC*ᵥw) (b z) : ∫ v,ga A b v*exp (-(w⬝ᵥv-z)^2*t^2)=√π^3/√A.det/√(1+t^2*g)*(exp (b⬝ᵥC*ᵥb)*exp (-(w⬝ᵥC*ᵥb-z)^2*(t^2/(1+t^2*g)))) := by
  have hc:C.PosDef := inv_eq_right_inv c ▸ h.inv
  have g0:0≤g := hg ▸ hc.posSemidef.dotProduct_mulVec_nonneg w
  obtain ⟨B,D,p,i,d,q,r⟩:=sm h c w t g hg
  --> B D : M3;  p : PosDef B;  i : B * D = 1;  d : √(det B) = √(det A) * √(1 + t ^ 2 * g)
  --> q : ∀ (v : Fin 3 → ℝ), v ⬝ᵥ B *ᵥ v = v ⬝ᵥ A *ᵥ v + t ^ 2 * (w ⬝ᵥ v) ^ 2
  --> r : ∀ (u v : Fin 3 → ℝ), u ⬝ᵥ D *ᵥ v = u ⬝ᵥ C *ᵥ v - t ^ 2 / (1 + t ^ 2 * g) * u ⬝ᵥ C *ᵥ w * v ⬝ᵥ C *ᵥ w
  trans ∫ v,ga B (b+(t^2*z)•w) v*exp (-t^2*z^2)
  --> ⊢ … = ∫ (v : V3), ga B (b + (t ^ 2 * z) • w) v * rexp (-t ^ 2 * z ^ 2)
  · refine icg fun v=>?_; simp [ga,q,←exp_add]; /-> v : V3  ⊢ -(v ⬝ᵥ A *ᵥ v) + 2 * b ⬝ᵥ v + -((w ⬝ᵥ v - z) ^ 2 * t ^ 2) = -(t ^ 2 * (w ⬝ᵥ v) ^ 2) + -(v ⬝ᵥ A *ᵥ v) + 2 * (b ⬝ᵥ v + t ^ 2 * z * w ⬝ᵥ v) + -(t ^ 2 * z ^ 2) -/ ring
  --> ⊢ ∫ (v : V3), ga B (b + (t ^ 2 * z) • w) v * rexp (-t ^ 2 * z ^ 2) = …
  rw [integral_mul_const,i0 p i,d,r,div_div,mul_assoc,←exp_add,←exp_add]; congr 2
  --> ⊢ (b + (t ^ 2 * z) • w) ⬝ᵥ C *ᵥ (b + (t ^ 2 * z) • w) - t ^ 2 / (1 + t ^ 2 * g) * (b + (t ^ 2 * z) • w) ⬝ᵥ C *ᵥ w * (b + (t ^ 2 * z) • w) ⬝ᵥ C *ᵥ w + -t ^ 2 * z ^ 2 = b ⬝ᵥ C *ᵥ b + -(w ⬝ᵥ C *ᵥ b - z) ^ 2 * (t ^ 2 / (1 + t ^ 2 * g))
  simp only [mulVec_add,mulVec_smul,dotProduct_add,add_dotProduct,dotProduct_smul,smul_dotProduct,smul_eq_mul,sy hc b w,←hg]; field_simp; /-> ⊢ (b ⬝ᵥ C *ᵥ b + t ^ 2 * z * w ⬝ᵥ C *ᵥ b + t ^ 2 * z * (w ⬝ᵥ C *ᵥ b + t ^ 2 * z * g)) * (1 + t ^ 2 * g) - t ^ 2 * (w ⬝ᵥ C *ᵥ b + t ^ 2 * z * g) ^ 2 + -(t ^ 2 * z ^ 2 * (1 + t ^ 2 * g)) = b ⬝ᵥ C *ᵥ b * (1 + t ^ 2 * g) + -(t ^ 2 * (w ⬝ᵥ C *ᵥ b - z) ^ 2) -/ ring
def ax (c:Fin 3) (x:X3) : V3 := fun i=>x i c
def tp : X3≃L[ℝ](Fin 3→V3) := LinearEquiv.toContinuousLinearEquiv {toFun:=fun x c=>ax c x,invFun:=fun y i=>WithLp.toLp 2 fun c=>y c i,map_add':=fun _ _=>rfl,map_smul':=fun _ _=>rfl,left_inv:=fun _=>rfl,right_inv:=fun _=>rfl}
lemma iax (f:Fin 3→V3→ℝ) : ∫ x,∏ c,f c (ax c x)=∏ c,∫ v,f c v := by
  have : (volume:Measure (Fin 3→V3)).IsAddHaarMeasure := Measure.pi.isAddHaarMeasure _
  obtain ⟨k,h⟩ : ∃ k:ℝ,∀ f:Fin 3→V3→ℝ,∫ x,∏ c,f c (ax c x)=k*∏ c,∫ v,f c v := by
    refine ⟨(volume.map tp).addHaarScalarFactor volume,fun f=>?_⟩
    --> ⊢ ∫ (x : X3), ∏ c, f c (ax c x) = ↑((Measure.map (⇑tp) volume).addHaarScalarFactor volume) * ∏ c, ∫ (v : V3), f c v
    have e:=congrArg (fun μ=>∫ y:Fin 3→V3,∏ c,f c (y c) ∂μ) (Measure.isAddLeftInvariant_eq_smul (volume.map tp) volume)
    --> e : ∫ (y : Fin 3 → V3), ∏ c, f c (y c) ∂Measure.map (⇑tp) volume = ∫ (y : Fin 3 → V3), ∏ c, f c (y c) ∂(Measure.map (⇑tp) volume).addHaarScalarFactor volume • volume
    simp only [integral_smul_nnreal_measure,integral_fintype_prod_volume_eq_prod] at e
    --> e : … = … • ∏ i, ∫ (x : V3), f i x
    exact (tp.toHomeomorph.measurableEmbedding.integral_map (fun y=>∏ c,f c (y c))).symm.trans e
  have a:=h fun _ v=>∏ i,exp (-π*v i^2)
  --> a : ∫ (x : X3), ∏ c, ∏ i, rexp (-π * ax c x i ^ 2) = k * ∏ c, ∫ (v : V3), ∏ i, rexp (-π * v i ^ 2)
  have b:∫ v:V3,∏ i,exp (-π*v i^2)=1 := by rw [integral_fintype_prod_volume_eq_pow (fun x:ℝ=>exp (-π*x^2)),integral_gaussian]; /-> ⊢ √(π / π) ^ Fintype.card (Fin 3) = 1 -/ simp
  have c:∫ v:Space,∏ i,exp (-π*v i^2)=1 := by
    rw [←b]; /-> ⊢ ∫ (v : Space), ∏ i, rexp (-π * v.ofLp i ^ 2) = ∫ (v : V3), ∏ i, rexp (-π * v i ^ 2) -/ exact (EuclideanSpace.volume_preserving_symm_measurableEquiv_toLp (Fin 3)).integral_comp' (fun v:V3=>∏ i,exp (-π*v i^2))
  rw [b,icg fun x=>prod_comm] at a; unfold ax at a
  --> a : ∫ (x : X3), ∏ y, ∏ x_1, rexp (-π * (x y).ofLp x_1 ^ 2) = k * ∏ c, 1
  rw [integral_fintype_prod_volume_eq_pow (fun v:Space=>∏ i,exp (-π*v i^2)),c] at a
  --> a : 1 ^ Fintype.card (Fin 3) = k * ∏ c, 1
  simp at a; /-> a : 1 = k -/ rw [h,←a,one_mul]
lemma gdax {f:Fin 3→V3→ℝ} (h:∀ c,GD (f c)) : GD fun x=>∏ c,f c (ax c x) := by
  refine GD.comp (f:=fun y:Fin 3→V3=>∏ c,f c (y c)) ?_ tp
  --> ⊢ GD fun y => ∏ c, f c (y c)
  choose c C e a b h using h
  --> c : ∀ (c : Fin 3), Continuous (f c);  C e : Fin 3 → ℝ;  a : ∀ (c : Fin 3), 0 ≤ C c
  --> b : ∀ (c : Fin 3), 0 < e c;  h : ∀ (c : Fin 3) (x : V3), |f c x| ≤ C c * rexp (-e c * ‖x‖ ^ 2)
  obtain ⟨j,m⟩:=Finite.exists_min e
  --> j : Fin 3;  m : ∀ (x : Fin 3), e j ≤ e x
  refine ⟨by fun_prop,∏ c,C c,e j,prod_nonneg fun c _=>a c,b j,fun y=>?_⟩
  --> y : Fin 3 → V3  ⊢ |(fun y => ∏ c, f c (y c)) y| ≤ (∏ c, C c) * rexp (-e j * ‖y‖ ^ 2)
  rw [abs_prod]; refine (prod_le_prod (fun _ _=>abs_nonneg _) fun c _=>h c _).trans ?_
  --> ⊢ ∏ i, C i * rexp (-e i * ‖y i‖ ^ 2) ≤ (∏ c, C c) * rexp (-e j * ‖y‖ ^ 2)
  rw [prod_mul_distrib,←exp_sum]; refine mul_le_mul_of_nonneg_left ?_ (prod_nonneg fun c _=>a c)
  --> ⊢ rexp (∑ x, -e x * ‖y x‖ ^ 2) ≤ rexp (-e j * ‖y‖ ^ 2)
  obtain ⟨i,n⟩:=Finite.exists_max fun i=>‖y i‖
  --> i : Fin 3;  n : ∀ (x : Fin 3), ‖y x‖ ≤ ‖y i‖
  simp only [neg_mul,sum_neg_distrib,exp_le_exp,neg_le_neg_iff]
  --> ⊢ e j * ‖y‖ ^ 2 ≤ ∑ x, e x * ‖y x‖ ^ 2
  refine le_trans ?_ (single_le_sum (fun c _=>mul_nonneg (b c).le (sq_nonneg _)) (mem_univ i))
  --> ⊢ e j * ‖y‖ ^ 2 ≤ e i * ‖y i‖ ^ 2
  have := (pi_norm_le_iff_of_nonempty y).2 n
  --> this : ‖y‖ ≤ ‖y i‖
  have := m i; have := b i
  --> this✝ : e j ≤ e i;  this : 0 < e i
  gcongr
lemma icou {f r:X3→ℝ} (cf:Continuous f) (cr:Continuous r) (r0:∀ᵐ x,0<r x) (I:Integrable fun x=>f x/r x) (N g z a b c d:ℝ) (g0:0<g)
 (h:∀ t:ℝ,∫ x,f x*exp (-r x^2*t^2)=N/√(1+t^2*g)^3*((a-t^2/(1+t^2*g)*b)*(c-t^2/(1+t^2*g)*d)*exp (-z^2*(t^2/(1+t^2*g))))) : ∫ x,f x/r x=N*cou g z a b c d := by
  have k (y r:ℝ) (p:0<r) : ∫ t in Set.Ioi 0,y*exp (-r^2*t^2)=√π/2*(y/r) := by
    rw [integral_const_mul,integral_gaussian_Ioi,sqrt_div pi_pos.le,sqrt_sq p.le]; /-> ⊢ y * (√π / r / 2) = √π / 2 * (y / r) -/ ring
  have J:Integrable (Function.uncurry fun x (t:ℝ)=>f x*exp (-r x^2*t^2)) (volume.prod (volume.restrict (Set.Ioi 0))) := by
    refine (integrable_prod_iff (Continuous.aestronglyMeasurable (by fun_prop))).2 ⟨r0.mono fun x p=>((integrable_exp_neg_mul_sq (pow_pos p 2)).const_mul (f x)).restrict,(I.abs.const_mul (√π/2)).congr (r0.mono fun x p=>?_)⟩
    --> x : X3;  p : 0 < r x
    --> ⊢ (fun x => √π / 2 * |f x / r x|) x = (fun x => ∫ (y : ℝ) in Set.Ioi 0, ‖Function.uncurry (fun x t => f x * rexp (-r x ^ 2 * t ^ 2)) (x, y)‖) x
    simp only [Function.uncurry,norm_eq_abs,abs_mul,abs_exp,k _ _ p,abs_div,abs_of_pos p]
  have e:=integral_integral_swap J
  --> e : ∫ (x : X3), ∫ (y : ℝ) in Set.Ioi 0, f x * rexp (-r x ^ 2 * y ^ 2) = ∫ (y : ℝ) in Set.Ioi 0, ∫ (x : X3), f x * rexp (-r x ^ 2 * y ^ 2)
  rw [integral_congr_ae (r0.mono fun x p=>k (f x) _ p),integral_const_mul] at e
  --> e : √π / 2 * ∫ (a : X3), f a / r a = ∫ (y : ℝ) in Set.Ioi 0, ∫ (x : X3), f x * rexp (-r x ^ 2 * y ^ 2)
  let F (u:ℝ):=(a-u^2/g*b)*(c-u^2/g*d)*exp (-z^2*(u^2/g))
  have cF:Continuous F := by fun_prop
  have dF (u):=(cF.integral_hasStrictDerivAt 0 u).hasDerivAt
  --> dF : ∀ (u : ℝ), HasDerivAt (fun u => ∫ (x : ℝ) in 0..u, F x) (F u) u
  let u (t:ℝ):=√g*t/√(1+t^2*g)
  have u2 (t) : u t^2/g=t^2/(1+t^2*g) := by
    simp only [u]; rw [div_pow,mul_pow,sq_sqrt g0.le,sq_sqrt (by positivity)]; /-> ⊢ g * t ^ 2 / (1 + t ^ 2 * g) / g = t ^ 2 / (1 + t ^ 2 * g) -/ field_simp
  have du (t) : HasDerivAt u (√g/√(1+t^2*g)^3) t := by
    have p:0<1+t^2*g := by positivity
    refine (((hasDerivAt_id' t).const_mul √g).div ((((hasDerivAt_pow 2 t).mul_const g).const_add 1).sqrt p.ne') (by positivity)).congr_deriv ?_
    --> ⊢ (√g * 1 * √(1 + t ^ 2 * g) - √g * t * (↑2 * t ^ (2 - 1) * g / (2 * √(1 + t ^ 2 * g)))) / √(1 + t ^ 2 * g) ^ 2 = √g / √(1 + t ^ 2 * g) ^ 3
    have q:=sq_sqrt p.le; have q0:=sqrt_pos.2 p
    --> q : √(1 + t ^ 2 * g) ^ 2 = 1 + t ^ 2 * g;  q0 : 0 < √(1 + t ^ 2 * g)
    generalize √(1+t^2*g)=y at q q0 ⊢
    --> y : ℝ;  q : y ^ 2 = 1 + t ^ 2 * g;  q0 : 0 < y
    --> ⊢ (√g * 1 * y - √g * t * (↑2 * t ^ (2 - 1) * g / (2 * y))) / y ^ 2 = √g / y ^ 3
    norm_num; field_simp; /-> ⊢ y ^ 2 - t ^ 2 * g = 1 -/ linarith
  have lu:Filter.Tendsto u .atTop (nhds 1) := by
    have := ((Filter.tendsto_atTop_add_const_left _ 1 ((Filter.tendsto_pow_atTop two_ne_zero).atTop_mul_const g0)).inv_tendsto_atTop.const_sub 1).sqrt
    --> this : Filter.Tendsto (fun x => √(1 - (fun x => 1 + x ^ 2 * g)⁻¹ x)) Filter.atTop (nhds √(1 - 0))
    rw [sub_zero,sqrt_one] at this
    --> this : Filter.Tendsto (fun x => √(1 - (fun x => 1 + x ^ 2 * g)⁻¹ x)) Filter.atTop (nhds 1)
    refine this.congr' ((Filter.eventually_gt_atTop 0).mono fun t p=>?_)
    --> t : ℝ;  p : 0 < t  ⊢ √(1 - (fun x => 1 + x ^ 2 * g)⁻¹ t) = u t
    rw [←sqrt_sq (show 0≤u t by positivity),(div_eq_iff g0.ne').1 (u2 t)]; simp only [Pi.inv_apply]; congr 1; field_simp; /-> ⊢ 1 + t ^ 2 * g - 1 = t ^ 2 * g -/ ring
  have m:=integral_Ioi_of_hasDerivAt_of_tendsto' (a:=0) (f':=fun t=>∫ x,f x*exp (-r x^2*t^2)) (fun t _=>(((dF (u t)).comp t (du t)).const_mul (N/√g)).congr_deriv (by rw [h]; simp only [F,u2]; generalize t^2/(1+t^2*g)=y; field_simp)) J.integral_prod_right (((dF 1).continuousAt.tendsto.comp lu).const_mul _)
  --> m : ∫ (x : ℝ) in Set.Ioi 0, ∫ (x_1 : X3), f x_1 * rexp (-r x_1 ^ 2 * x ^ 2) = (N / √g * ∫ (x : ℝ) in 0..1, F x) - N / √g * ((fun u => ∫ (x : ℝ) in 0..u, F x) ∘ u) 0
  have n:∫ u in (0:ℝ)..1,F u=a*c*boys 0 (z*z/g)-(a*d+b*c)/g*boys 1 (z*z/g)+b*d/(g*g)*boys 2 (z*z/g) := by
    simp only [boys,←intervalIntegral.integral_const_mul]
    --> ⊢ ∫ (u : ℝ) in 0..1, F u = ((∫ (x : ℝ) in 0..1, a * c * (x ^ (2 * 0) * rexp (-(z * z / g) * x ^ 2))) - ∫ (x : ℝ) in 0..1, (a * d + b * c) / g * (x ^ (2 * 1) * rexp (-(z * z / g) * x ^ 2))) + ∫ (x : ℝ) in 0..1, b * d / (g * g) * (x ^ (2 * 2) * rexp (-(z * z / g) * x ^ 2))
    rw [←intervalIntegral.integral_sub,←intervalIntegral.integral_add]
    --> ⊢ ∫ (u : ℝ) in 0..1, F u = ∫ (x : ℝ) in 0..1, … - … + …
    · congr 1; ext u; simp only [F]; ring_nf
    --> ⊢ IntervalIntegrable (fun x => … - …) volume 0 1
    all_goals exact Continuous.intervalIntegrable (by fun_prop) _ _
  rw [m] at e; simp [u] at e
  --> e : √π / 2 * ∫ (a : X3), f a / r a = N / √g * ∫ (x : ℝ) in 0..1, F x
  unfold cou; rw [←n,sqrt_mul pi_pos.le]; field_simp at e ⊢; /-> e : (√π * ∫ (a : X3), f a / r a) * √g = 2 * N * ∫ (x : ℝ) in 0..1, F x  ⊢ (√π * ∫ (a : X3), f a / r a) * √g = 2 * N * ∫ (x : ℝ) in 0..1, F x -/ linarith
end Up

end
noncomputable section
set_option maxHeartbeats 1000000
open MeasureTheory Numerics Finset Real

namespace Up
open Matrix
def Am (s n:ℕ) : M3 := of fun i j=>uA s n i j
def bv (s n c:ℕ) : V3 := fun i=>ub s n c i
def Ff (s n c f:ℕ) : ℝ×V3 := (fc s n c f,fun i=>fl s n c f i)
def a1 (s n:ℕ) (c:Fin 3) (v:V3) := af (Ff s n c 3) v*ga (Am s n) (bv s n c) v
def a2 (s n:ℕ) (i c:Fin 3) (v:V3) := (fl s n c 3 i+af (Ff s n c 3) v*af (Ff s n c i) v)*ga (Am s n) (bv s n c) v
def atm (s n:ℕ) (x:X3) := ∏ c,a1 s n c (ax c x)
def dat (s n:ℕ) (i k:Fin 3) (x:X3) := ∏ c,(if c=k then a2 s n i c else a1 s n c) (ax c x)
def ee (i k:Fin 3) : X3 := Pi.single i (EuclideanSpace.single k 1)
variable {s n m:ℕ}
lemma gat (h:(Am s n).PosDef) : GD (atm s n) := gdax fun c=>(gd_ga h _).pm (pg_af _)
lemma gdat (h:(Am s n).PosDef) (i k) : GD (dat s n i k) := gdax fun c=>by
  --> ⊢ GD (if c = k then a2 s n i c else a1 s n c)
  split_ifs <;> exact (gd_ga h _).pm (by fun_prop)
lemma ldat (h:(Am s n).PosDef) (i k) : LD (ee i k) (atm s n) (dat s n i k) := by
  have a (c):LD (Pi.single i 1) (a1 s n c) (a2 s n i c) := ((ld_af _ _).mul (ld_ga h _ _)).cg fun x=>by
    --> c : Fin 3;  x : V3
    --> ⊢ (Ff s n (↑c) 3).2 ⬝ᵥ Pi.single i 1 * ga (Am s n) (bv s n ↑c) x + af (Ff s n (↑c) 3) x * (ga (Am s n) (bv s n ↑c) x * (2 * bv s n ↑c ⬝ᵥ Pi.single i 1 - 2 * x ⬝ᵥ Am s n *ᵥ Pi.single i 1)) = a2 s n i c x
    rw [sy h x]
    --> ⊢ … + af (Ff s n (↑c) 3) x * (ga (Am s n) (bv s n ↑c) x * (2 * bv s n ↑c ⬝ᵥ Pi.single i 1 - 2 * Pi.single i 1 ⬝ᵥ Am s n *ᵥ x)) = a2 s n i c x
    have:af (Ff s n c i) x=2*bv s n c i-2*(Am s n*ᵥx) i := by
      simp [af,Ff,fc,fl,bv,Am,mulVec,dotProduct,Fin.sum_univ_three];/-> ⊢ 2 * ub s n ↑c ↑i + (-(2 * uA s n (↑i) 2 * x 2) + (-(2 * uA s n (↑i) 1 * x 1) + -(2 * uA s n (↑i) 0 * x 0))) = 2 * ub s n ↑c ↑i - 2 * (uA s n (↑i) 0 * x 0 + uA s n (↑i) 1 * x 1 + uA s n (↑i) 2 * x 2) -/ ring
    rw [a2,this];simp [Ff];/-> ⊢ fl s n (↑c) 3 ↑i * ga (Am s n) (bv s n ↑c) x + af (fc s n (↑c) 3, fun i => fl s n (↑c) 3 ↑i) x * (ga (Am s n) (bv s n ↑c) x * (2 * bv s n (↑c) i - 2 * (Am s n *ᵥ x) i)) = (fl s n (↑c) 3 ↑i + af (fc s n (↑c) 3, fun i => fl s n (↑c) 3 ↑i) x * (2 * bv s n (↑c) i - 2 * (Am s n *ᵥ x) i)) * ga (Am s n) (bv s n ↑c) x -/ ring
  have b (c):LD (ee i k) (fun x=>a1 s n c (ax c x)) fun x=>if c=k then a2 s n i c (ax c x) else 0 := by
    intro x
    --> x : X3  ⊢ HasDerivAt (fun t => (fun x => a1 s n c (ax c x)) (x + t • ee i k)) ((fun x => …) x) 0
    by_cases e:c=k
    --> e : c = k
    · have this (t:ℝ):ax c (x+t•ee i k)=ax c x+t•Pi.single i 1 := by ext j;/-> j : Fin 3  ⊢ ax c (x + t • ee i k) j = (ax c x + t • Pi.single i 1) j -/ by_cases q:j=i <;> simp [ax,ee,e,q]
      simp only [this,if_pos e];/-> ⊢ HasDerivAt (fun t => a1 s n c (ax c x + t • Pi.single i 1)) (a2 s n i c (ax c x)) 0 -/ exact a c _
    --> e : ¬c = k
    · have this (t:ℝ):ax c (x+t•ee i k)=ax c x := by ext j;/-> j : Fin 3  ⊢ ax c (x + t • ee i k) j = ax c x j -/ by_cases q:j=i <;> simp [ax,ee,e,q]
      simp only [this,if_neg e];/-> ⊢ HasDerivAt (fun t => a1 s n c (ax c x)) 0 0 -/ exact hasDerivAt_const _ _
  unfold atm dat;simp only [Fin.prod_univ_three]
  --> ⊢ LD (ee i k) (fun x => a1 s n 0 (ax 0 x) * a1 s n 1 (ax 1 x) * a1 s n 2 (ax 2 x)) fun x => (if 0 = k then a2 s n i 0 else a1 s n 0) (ax 0 x) * (if 1 = k then a2 s n i 1 else a1 s n 1) (ax 1 x) * (if 2 = k then a2 s n i 2 else a1 s n 2) (ax 2 x)
  refine (((b 0).mul (b 1)).mul (b 2)).cg fun x=>?_
  --> x : X3
  --> ⊢ (((if 0 = k then a2 s n i 0 (ax 0 x) else 0) * a1 s n 1 (ax 1 x) + a1 s n 0 (ax 0 x) * if 1 = k then a2 s n i 1 (ax 1 x) else 0) * a1 s n 2 (ax 2 x) + … * if 2 = k then a2 s n i 2 (ax 2 x) else 0) = …
  fin_cases k <;> simp
def hd (s n m:ℕ) (x:X3) := (∑ i,∑ k,dat s n i k x*dat s m i k x)/2+(pot x-upper s)*(atm s n x*atm s m x)
set_option maxHeartbeats 1500000 in set_option maxRecDepth 8000 in
lemma fin9 (S:ℕ→ℝ) (T:ℕ→ℕ→ℝ) (N:ℕ→ℝ) (a z:ℝ):(∑ i:Fin 3,∑ k:Fin 3,∏ c:Fin 3,(if c=k then T c i else S c)*N c)/2+a*(∏ c:Fin 3,S c*N c)+N 0*N 1*N 2*z=N 0*N 1*N 2*((∑ i∈range 3,(T 0 i*S 1*S 2+S 0*T 1 i*S 2+S 0*S 1*T 2 i))/2+a*(S 0*S 1*S 2)+z) := by
  simp [sum_range_succ,Fin.sum_univ_three,Fin.prod_univ_three];ring
lemma ihel (h:(Am s n).PosDef) (k:(Am s m).PosDef) : Integrable (hd s n m) ∧ ∫ x,hd s n m x=hel s n m := by
  have G:=(gat h).mul (gat k)
  --> G : GD fun x => atm s n x * atm s m x
  have I0 (i c):Integrable fun x=>dat s n i c x*dat s m i c x:=((gdat h i c).mul (gdat k i c)).int
  have I1 (i):=integrable_finset_sum univ fun c _=>I0 i c
  --> I1 : ∀ (i : Fin 3), Integrable (fun a => ∑ i_1, dat s n i i_1 a * dat s m i i_1 a) volume
  have I2:=(integrable_finset_sum univ fun c _=>I1 c).div_const 2
  --> I2 : Integrable (fun x => (∑ i, ∑ i_1, dat s n i i_1 x * dat s m i i_1 x) / 2) volume
  have I3:Integrable _ volume:=(G.cm (5-upper s)).int
  --> I3 : Integrable (fun x => (5 - upper s) * (atm s n x * atm s m x)) volume
  have I4 (t) (a:t∈range 9):=(G.dc t (mem_range.1 a)).const_mul (cq t)
  --> I4 : ∀ t ∈ range 9, Integrable (fun x => cq t * (atm s n x * atm s m x / ‖cvec t x‖)) volume
  have e:hd s n m=fun x=>(∑ i,∑ k,dat s n i k x*dat s m i k x)/2+(5-upper s)*(atm s n x*atm s m x)+∑ t∈range 9,cq t*(atm s n x*atm s m x/‖cvec t x‖) := by
    ext x;rw [hd,sub_mul,pot2];/-> x : X3  ⊢ … + (5 * (atm s n x * atm s m x) + … - upper s * (atm s n x * atm s m x)) = (∑ i, ∑ k, dat s n i k x * dat s m i k x) / 2 + (5 - upper s) * (atm s n x * atm s m x) + ∑ t ∈ range 9, cq t * (atm s n x * atm s m x / ‖cvec t x‖) -/ ring
  rw [e];refine ⟨(I2.add I3).add (integrable_finset_sum _ I4),?_⟩
  --> ⊢ ∫ (x : X3), (fun x => (∑ i, ∑ k, dat s n i k x * dat s m i k x) / 2 + (5 - upper s) * (atm s n x * atm s m x) + ∑ t ∈ range 9, cq t * (atm s n x * atm s m x / ‖cvec t x‖)) x = hel s n m
  beta_reduce
  --> ⊢ ∫ (x : X3), … = hel s n m
  rw [integral_add (I2.fun_add I3) (integrable_finset_sum _ I4),integral_add I2 I3,integral_finset_sum _ I4,integral_div,integral_finset_sum _ fun i _=>I1 i]
  --> ⊢ ((∑ i, ∫ (a : X3), ∑ i_1, dat s n i i_1 a * dat s m i i_1 a) / 2 + ∫ (a : X3), (5 - upper s) * (atm s n a * atm s m a)) + ∑ i ∈ range 9, ∫ (a : X3), cq i * (atm s n a * atm s m a / ‖cvec i a‖) = hel s n m
  simp only [integral_finset_sum _ fun c _=>I0 _ c,integral_const_mul]
  --> ⊢ ((∑ x, ∑ i, ∫ (a : X3), dat s n x i a * dat s m x i a) / 2 + (5 - upper s) * ∫ (a : X3), atm s n a * atm s m a) + ∑ x ∈ range 9, cq x * ∫ (a : X3), atm s n a * atm s m a / ‖cvec x a‖ = hel s n m
  clear e I0 I1 I2 I3 I4
  have H:=h.add k
  --> H : (Am s n + Am s m).PosDef
  set A:=Am s n+Am s m
  unfold hel;skip
  extract_lets -underBinder dt C ce mu cc S T Cw P
  --> dt : ℝ;  C ce : ℕ → ℕ → ℝ;  mu : ℕ → ℕ → ℕ → ℝ;  cc : ℕ → ℕ → ℕ → ℕ → ℕ → ℝ;  S : ℕ → ℝ
  --> T Cw P : ℕ → ℕ → ℝ
  --> ⊢ … = (√π ^ 3 / √dt) ^ 3 * rexp (∑ i ∈ range 3, (ub s n 2 i + ub s m 2 i) * ce 2 i) * ((∑ i ∈ range 3, (T 0 i * S 1 * S 2 + S 0 * T 1 i * S 2 + S 0 * S 1 * T 2 i)) / 2 + (5 - upper s) * (S 0 * S 1 * S 2) + ∑ t ∈ range 9, cq t * cou (∑ i ∈ range 3, cw t i * Cw t i) (∑ i ∈ range 3, cw t i * ce 2 i - cz t) (S 0) (P t 0) (S 1) (P t 1))
  have ed:dt=A.det := by
    rw [det_fin_three];simp [dt,A,Am,sum_range_succ,cof,uM];ring
  let D:M3:=of fun i j=>C i j
  have AD:A*D=1 := by
    have:dt≠0:=ed▸H.det_pos.ne'
    ext i j
    --> i j : Fin 3  ⊢ (A * D) i j = 1 i j
    simp only [mul_apply,D,of_apply,C,←mul_div_assoc,←sum_div];rw [div_eq_iff this]
    --> ⊢ ∑ i_1, A i i_1 * cof s n m ↑j ↑i_1 = 1 i j * dt
    fin_cases i <;> fin_cases j <;> simp [dt,A,Am,sum_range_succ,cof,uM,Fin.sum_univ_three] <;> ring
  let b (c):=bv s n c+bv s m c
  have gg (c v):ga (Am s n) (bv s n c) v*ga (Am s m) (bv s m c) v=ga A (b c) v := by
    simp only [ga,←exp_add,A,b,add_mulVec,dotProduct_add,add_dotProduct];congr 1;/-> ⊢ -(v ⬝ᵥ Am s n *ᵥ v) + 2 * bv s n c ⬝ᵥ v + (-(v ⬝ᵥ Am s m *ᵥ v) + 2 * bv s m c ⬝ᵥ v) = -(v ⬝ᵥ Am s n *ᵥ v + v ⬝ᵥ Am s m *ᵥ v) + 2 * (bv s n c ⬝ᵥ v + bv s m c ⬝ᵥ v) -/ ring
  have b0:b 0=0 := by ext;/-> x✝ : Fin 3  ⊢ b 0 x✝ = 0 x✝ -/ simp [b,bv,ub]
  have b1:b 1=0 := by ext;/-> x✝ : Fin 3  ⊢ b 1 x✝ = 0 x✝ -/ simp [b,bv,ub]
  have ece (c) (i:Fin 3):ce c i=(D*ᵥb c) i := by simp only [ce,sum_range];/-> ⊢ ∑ i_1, C ↑i ↑i_1 * (ub s n c ↑i_1 + ub s m c ↑i_1) = (D *ᵥ b c) i -/ rfl
  have emu (k c f):mu k c f=af (Ff s k c f) (D*ᵥb c) := by simp only [mu,sum_range,ece];/-> ⊢ fc s k c f + ∑ x, fl s k c f ↑x * (D *ᵥ b c) x = af (Ff s k c f) (D *ᵥ b c) -/ rfl
  have ecc (c k f l g):cc c k f l g=cv D (Ff s k c f) (Ff s l c g) := by
    have this (a b:ℝ):(if a=0 then 0 else a*b)=a*b := by split_ifs with z;rw [z,zero_mul];/-> z : ¬a = 0  ⊢ a * b = a * b -/ rfl
    simp only [cc,this,sum_range];/-> ⊢ (∑ i, fl s k c f ↑i * ∑ i_1, C ↑i ↑i_1 * fl s l c g ↑i_1) / 2 = cv D (Ff s k c f) (Ff s l c g) -/ rfl
  let N (c):=∫ v,ga A (b c) v
  have eS (c):∫ v,a1 s n c v*a1 s m c v=S c*N c := by
    simp only [S,emu,ecc,N];rw [←j2 H AD];/-> ⊢ ∫ (v : V3), a1 s n c v * a1 s m c v = Ex A (b ↑c) fun v => af (Ff s n (↑c) 3) v * af (Ff s m (↑c) 3) v -/ exact icg fun v=>by rw [←gg];unfold a1;/-> v : V3  ⊢ af (Ff s n (↑c) 3) v * ga (Am s n) (bv s n ↑c) v * (af (Ff s m (↑c) 3) v * ga (Am s m) (bv s m ↑c) v) = (fun v => …) v * (ga (Am s n) (bv s n ↑c) v * ga (Am s m) (bv s m ↑c) v) -/ ring
  have eT (i c):∫ v,a2 s n i c v*a2 s m i c v=T c i*N c := by
    simp only [T,emu,ecc,N];refine Eq.trans ?_ (i4 H AD _ _ _ _ _ _ _);/-> ⊢ … = Ex A (b ↑c) fun v => (fl s n (↑c) 3 ↑i + af (Ff s n (↑c) 3) v * af (Ff s n ↑c ↑i) v) * (fl s m (↑c) 3 ↑i + af (Ff s m (↑c) 3) v * af (Ff s m ↑c ↑i) v) -/ exact icg fun v=>by rw [←gg];unfold a2;/-> v : V3  ⊢ … * ga (Am s n) (bv s n ↑c) v * (… * ga (Am s m) (bv s m ↑c) v) = (fun v => (fl s n (↑c) 3 ↑i + af (Ff s n (↑c) 3) v * af (Ff s n ↑c ↑i) v) * (fl s m (↑c) 3 ↑i + af (Ff s m (↑c) 3) v * af (Ff s m ↑c ↑i) v)) v * (ga (Am s n) (bv s n ↑c) v * ga (Am s m) (bv s m ↑c) v) -/ ring
  have eN:N 0*N 1*N 2=(√π^3/√A.det)^3*exp (b 2⬝ᵥD*ᵥb 2) := by
    simp only [N,i0 H AD,b0,b1,zero_dotProduct,exp_zero];/-> ⊢ √π ^ 3 / √(det A) * 1 * (√π ^ 3 / √(det A) * 1) * (√π ^ 3 / √(det A) * rexp (b 2 ⬝ᵥ D *ᵥ b 2)) = … -/ ring
  have eb:∑ i∈range 3,(ub s n 2 i+ub s m 2 i)*ce 2 i=b 2⬝ᵥD*ᵥb 2 := by simp only [sum_range,ece];/-> ⊢ ∑ x, (ub s n 2 ↑x + ub s m 2 ↑x) * (D *ᵥ b 2) x = b 2 ⬝ᵥ D *ᵥ b 2 -/ rfl
  have e1:∫ x,atm s n x*atm s m x=∏ c:Fin 3,S c*N c := by
    simp only [atm,←prod_mul_distrib,←eS];/-> ⊢ ∫ (x : X3), ∏ x_1, a1 s n x_1 (ax x_1 x) * a1 s m x_1 (ax x_1 x) = ∏ x, ∫ (v : V3), a1 s n x v * a1 s m x v -/ exact iax fun c v=>a1 s n c v*a1 s m c v
  have e2 (i k):∫ x,dat s n i k x*dat s m i k x=∏ c:Fin 3,(if c=k then T c i else S c)*N c := by
    simp only [dat,←prod_mul_distrib]
    --> ⊢ ∫ (x : X3), ∏ x_1, (if x_1 = k then a2 s n i x_1 else a1 s n x_1) (ax x_1 x) * (if x_1 = k then a2 s m i x_1 else a1 s m x_1) (ax x_1 x) = …
    rw [iax fun c v=>(if c=k then a2 s n i c else a1 s n c) v*(if c=k then a2 s m i c else a1 s m c) v]
    --> ⊢ ∏ c, ∫ (v : V3), (if c = k then a2 s n i c else a1 s n c) v * (if c = k then a2 s m i c else a1 s m c) v = …
    refine prod_congr rfl fun c _=>?_
    --> c : Fin 3;  x✝ : c ∈ univ
    --> ⊢ ∫ (v : V3), (if c = k then a2 s n i c else a1 s n c) v * (if c = k then a2 s m i c else a1 s m c) v = (if c = k then T ↑c ↑i else S ↑c) * N ↑c
    split_ifs;exact eT _ _;/-> h✝ : ¬c = k  ⊢ ∫ (v : V3), a1 s n c v * a1 s m c v = S ↑c * N ↑c -/ exact eS _
  have e3 (t) (a:t∈range 9):cq t*∫ x,atm s n x*atm s m x/‖cvec t x‖=N 0*N 1*N 2*(cq t*cou (∑ i∈range 3,cw t i*Cw t i) (∑ i∈range 3,cw t i*ce 2 i-cz t) (S 0) (P t 0) (S 1) (P t 1)) := by
    rw [mem_range] at a
    --> a : t < 9
    let w:V3:=fun i=>cw t i
    have w0:w≠0 := fun z=>by
      --> z : w = 0  ⊢ False
      have:=congrFun z ⟨t%3,by omega⟩
      --> this : w ⟨t % 3, ⋯⟩ = 0 ⟨t % 3, ⋯⟩
      simp only [w] at this;clear * - this a
      --> this : cw t (t % 3) = 0 ⟨t % 3, ⋯⟩
      interval_cases t <;> simp [cw,kd] at this
    have ew (i:Fin 3):Cw t i=(D*ᵥw) i := by simp only [Cw,sum_range];/-> ⊢ ∑ i_1, C ↑i ↑i_1 * cw t ↑i_1 = (D *ᵥ w) i -/ rfl
    have nr (x):‖cvec t x‖^2=(w⬝ᵥax 0 x)^2+(w⬝ᵥax 1 x)^2+(w⬝ᵥax 2 x-cz t)^2 := by
      simp [EuclideanSpace.norm_sq_eq,cvec,ez,Fin.sum_univ_three,dotProduct,ax,w]
    rw [mul_left_comm _ (cq t)];refine congrArg _ ?_
    --> ⊢ … = N 0 * N 1 * N 2 * …
    simp only [sum_range,ew,ece]
    --> ⊢ … = N 0 * N 1 * N 2 * cou (∑ x, cw t ↑x * (D *ᵥ w) x) (∑ x, cw t ↑x * (D *ᵥ b 2) x - cz t) (S 0) (P t 0) (S 1) (P t 1)
    refine icou G.1 (by unfold cvec;fun_prop) ?_ (G.dc t a) _ (w⬝ᵥD*ᵥw) (w⬝ᵥD*ᵥb 2-cz t) _ _ _ _ ?_ fun u=>?_
    --> ⊢ ∀ᵐ (x : X3), 0 < ‖cvec t x‖
    · let l:X3→L[ℝ]ℝ:=(dl w).comp ((ContinuousLinearMap.proj 0).comp tp.toContinuousLinearMap)
      have:l.ker≠⊤ := fun z=>by
        --> z : (↑l).ker = ⊤  ⊢ False
        have:tp.symm (fun _=>w)∈l.ker:=z▸Submodule.mem_top
        --> this : (tp.symm fun x => w) ∈ (↑l).ker
        exact w0 (dotProduct_self_eq_zero.1 this)
      filter_upwards [measure_eq_zero_iff_ae_notMem.1 (Measure.addHaar_submodule volume _ this)] with x hx
      --> x : X3;  hx : x ∉ ↑(↑l).ker
      have:0<(w⬝ᵥax 0 x)^2:=sq_pos_of_ne_zero hx
      refine (norm_nonneg _).lt_of_ne fun z=>?_
      --> z : 0 = ‖cvec t x‖  ⊢ False
      have q:=nr x;rw [←z] at q;/-> q : 0 ^ 2 = (w ⬝ᵥ ax 0 x) ^ 2 + (w ⬝ᵥ ax 1 x) ^ 2 + (w ⬝ᵥ ax 2 x - cz t) ^ 2 -/ linarith only [this,q,sq_nonneg (w⬝ᵥax 1 x),sq_nonneg (w⬝ᵥax 2 x-cz t)]
    --> ⊢ 0 < w ⬝ᵥ D *ᵥ w
    · have:=H.inv;rw [inv_eq_right_inv AD] at this;/-> this : PosDef D -/ exact this.dotProduct_mulVec_pos w0
    --> u : ℝ
    --> ⊢ ∫ (x : X3), atm s n x * atm s m x * rexp (-‖cvec t x‖ ^ 2 * u ^ 2) = N 0 * N 1 * N 2 / √(1 + u ^ 2 * w ⬝ᵥ D *ᵥ w) ^ 3 * ((S 0 - u ^ 2 / (1 + u ^ 2 * w ⬝ᵥ D *ᵥ w) * P t 0) * (S 1 - u ^ 2 / (1 + u ^ 2 * w ⬝ᵥ D *ᵥ w) * P t 1) * rexp (-(w ⬝ᵥ D *ᵥ b 2 - cz t) ^ 2 * (u ^ 2 / (1 + u ^ 2 * w ⬝ᵥ D *ᵥ w))))
    have i3 (f g h:V3→ℝ):∫ x,f (ax 0 x)*g (ax 1 x)*h (ax 2 x)=(∫ v,f v)*(∫ v,g v)*∫ v,h v := by
      have:=iax ![f,g,h]
      --> this : ∫ (x : X3), ∏ c, ![f, g, h] c (ax c x) = ∏ c, ∫ (v : V3), ![f, g, h] c v
      simp only [Fin.prod_univ_three] at this;/-> this : ∫ (x : X3), ![f, g, h] 0 (ax 0 x) * ![f, g, h] 1 (ax 1 x) * ![f, g, h] 2 (ax 2 x) = ((∫ (v : V3), ![f, g, h] 0 v) * ∫ (v : V3), ![f, g, h] 1 v) * ∫ (v : V3), ![f, g, h] 2 v -/ exact this
    have:=i3 (fun v=>af (Ff s n 0 3) v*af (Ff s m 0 3) v*ga A 0 v*exp (-(w⬝ᵥv)^2*u^2)) (fun v=>af (Ff s n 1 3) v*af (Ff s m 1 3) v*ga A 0 v*exp (-(w⬝ᵥv)^2*u^2)) (fun v=>ga A (b 2) v*exp (-(w⬝ᵥv-cz t)^2*u^2))
    refine (icg fun x=>?_).trans (this.trans ?_)
    --> x : X3
    --> ⊢ … = af (Ff s n 0 3) (ax 0 x) * af (Ff s m 0 3) (ax 0 x) * ga A 0 (ax 0 x) * rexp (-(w ⬝ᵥ ax 0 x) ^ 2 * u ^ 2) * (af (Ff s n 1 3) (ax 1 x) * af (Ff s m 1 3) (ax 1 x) * ga A 0 (ax 1 x) * rexp (-(w ⬝ᵥ ax 1 x) ^ 2 * u ^ 2)) * (ga A (b 2) (ax 2 x) * rexp (-(w ⬝ᵥ ax 2 x - cz t) ^ 2 * u ^ 2))
    · have g0:=gg 0 (ax 0 x);have g1:=gg 1 (ax 1 x);rw [b0] at g0;rw [b1] at g1
      --> g0 : ga (Am s n) (bv s n 0) (ax 0 x) * ga (Am s m) (bv s m 0) (ax 0 x) = ga A 0 (ax 0 x)
      --> g1 : ga (Am s n) (bv s n 1) (ax 1 x) * ga (Am s m) (bv s m 1) (ax 1 x) = ga A 0 (ax 1 x)
      rw [←g0,←g1,←gg,nr];simp only [neg_add,add_mul,exp_add,atm,a1,Fin.prod_univ_three,Fin.val_zero,Fin.val_one,Fin.val_two,show ∀ n v,af (Ff s n 2 3) v=1 from fun n v=>by simp [af,Ff,fc,fl]];ring
    --> ⊢ ((∫ (v : V3), af (Ff s n 0 3) v * af (Ff s m 0 3) v * ga A 0 v * rexp (-(w ⬝ᵥ v) ^ 2 * u ^ 2)) * ∫ (v : V3), af (Ff s n 1 3) v * af (Ff s m 1 3) v * ga A 0 v * rexp (-(w ⬝ᵥ v) ^ 2 * u ^ 2)) * ∫ (v : V3), ga A (b 2) v * rexp (-(w ⬝ᵥ v - cz t) ^ 2 * u ^ 2) = …
    rw [cxy H AD w u _ rfl,cxy H AD w u _ rfl,czz H AD w u _ rfl,eN]
    have eP (c):P t c=((Ff s n c 3).2⬝ᵥD*ᵥw)*((Ff s m c 3).2⬝ᵥD*ᵥw)/2 := by simp only [P,sum_range,ew];/-> ⊢ ((∑ x, fl s n c 3 ↑x * (D *ᵥ w) x) * ∑ x, fl s m c 3 ↑x * (D *ᵥ w) x) / 2 = … -/ rfl
    simp only [eP,S,emu,ecc,b0,b1,mulVec_zero]
    exact (by intros;ring:∀ a b c d e f:ℝ,a/b*c*(a/b*d)*(a/b*(e*f))=a^3*e/b^3*(c*d*f)) _ _ _ _ _ _
  rw [sum_congr rfl e3,←mul_sum,e1,eb,ed,←eN]
  --> ⊢ … + (5 - upper s) * ∏ c, S ↑c * N ↑c + N 0 * N 1 * N 2 * ∑ i ∈ range 9, cq i * cou (∑ i_1 ∈ range 3, cw i i_1 * Cw i i_1) (∑ i_1 ∈ range 3, cw i i_1 * ce 2 i_1 - cz i) (S 0) (P i 0) (S 1) (P i 1) = N 0 * N 1 * N 2 * …
  simp only [e2]
  --> ⊢ (∑ x, ∑ x_1, ∏ c, (if c = x_1 then T ↑c ↑x else S ↑c) * N ↑c) / 2 + (5 - upper s) * ∏ c, S ↑c * N ↑c + … = N 0 * N 1 * N 2 * (… + ∑ i ∈ range 9, cq i * cou (∑ i_1 ∈ range 3, cw i i_1 * Cw i i_1) (∑ i_1 ∈ range 3, cw i i_1 * ce 2 i_1 - cz i) (S 0) (P i 0) (S 1) (P i 1))
  exact fin9 S T N _ _
end Up

end
noncomputable section
set_option maxHeartbeats 1000000
open MeasureTheory Numerics Finset Real

namespace Up
def qq (x:X3) : ℝ := ∑ i,∑ c,x i c^2
lemma alw {s ψ} (h:(Sys s).Allowed ψ) (f:ℝ→ℝ) : (Sys s).Allowed fun x=>f (qq x)*ψ x := by
  have a (x:X3) (e:Equiv.Perm (Fin 3)):qq (x∘e)=qq x:=Equiv.sum_comp e fun i=>∑ c,x i c^2
  have b (t) (x:X3):qq (rotateAboutZ t∘x)=qq x:=sum_congr rfl fun i _=>by
    --> t : ℝ;  x : X3;  i : Fin 3;  x✝ : i ∈ univ
    --> ⊢ ∑ c, ((rotateAboutZ t ∘ x) i).ofLp c ^ 2 = ∑ c, (x i).ofLp c ^ 2
    simp [rotateAboutZ,Fin.sum_univ_three];/-> ⊢ (cos t * (x i).ofLp 0 - sin t * (x i).ofLp 1) ^ 2 + (sin t * (x i).ofLp 0 + cos t * (x i).ofLp 1) ^ 2 = (x i).ofLp 0 ^ 2 + (x i).ofLp 1 ^ 2 -/ linear_combination (x i 0^2+x i 1^2)*sin_sq_add_cos_sq t
  obtain ⟨p,q,r,t⟩:=h
  --> p : (molecule 3 2 nuclei).Allowed ψ;  q : PureSpin 2 ψ;  r : HasAxialMomentum 0 ψ
  --> t : HasSign (fun r => !₂[r.ofLp 0, -r.ofLp 1, r.ofLp 2]) ((-1) ^ s) ψ
  refine ⟨fun i j u v x=>?_,fun j u x=>?_,fun t x=>?_,fun x=>?_⟩
  --> i j : Fin 3;  u : i ≠ j;  v : ↑i < 2 ↔ ↑j < 2;  x : Fin 3 → Space
  --> ⊢ (fun x => f (qq x) * ψ x) (x ∘ ⇑(Equiv.swap i j)) = -(fun x => f (qq x) * ψ x) x
  · simp [a,p i j u v]
  --> j : Fin 3;  u : 2 ≤ ↑j;  x : Fin 3 → Space
  --> ⊢ (fun x => f (qq x) * ψ x) x = ∑ i with ↑i < 2, (fun x => f (qq x) * ψ x) (x ∘ ⇑(Equiv.swap i j))
  · simp only [a,←mul_sum,←q j u]
  --> t : ℝ;  x : Fin 3 → Space
  --> ⊢ (fun x => f (qq x) * ψ x) (rotateAboutZ t ∘ x) + (fun x => f (qq x) * ψ x) (rotateAboutZ (-t) ∘ x) = 2 * cos (↑0 * t) * (fun x => f (qq x) * ψ x) x
  · simp only [b];/-> ⊢ f (qq x) * ψ (rotateAboutZ t ∘ x) + f (qq x) * ψ (rotateAboutZ (-t) ∘ x) = 2 * cos (↑0 * t) * (f (qq x) * ψ x) -/ linear_combination f (qq x)*r t x
  --> x : Fin 3 → Space
  --> ⊢ (fun x => f (qq x) * ψ x) ((fun r => !₂[r.ofLp 0, -r.ofLp 1, r.ofLp 2]) ∘ x) = (-1) ^ s * (fun x => f (qq x) * ψ x) x
  · beta_reduce;rw [t x,mul_left_comm];/-> ⊢ (-1) ^ s * (f (qq ((fun r => !₂[r.ofLp 0, -r.ofLp 1, r.ofLp 2]) ∘ x)) * ψ x) = (-1) ^ s * (f (qq x) * ψ x) -/ simp [qq,Fin.sum_univ_three]
lemma gdc {E:Type} [NormedAddCommGroup E] {f:E→ℝ} (c:Continuous f) (k:HasCompactSupport f) : GD f := by
  obtain ⟨B,h⟩:=(k.mul_right (f':=fun x=>exp (‖x‖^2))).exists_bound_of_continuous (by fun_prop)
  --> B : ℝ;  h : ∀ (x : E), ‖(f * fun x => rexp (‖x‖ ^ 2)) x‖ ≤ B
  refine ⟨c,B,1,(norm_nonneg _).trans (h 0),one_pos,fun x=>?_⟩
  --> x : E  ⊢ |f x| ≤ B * rexp (-1 * ‖x‖ ^ 2)
  rw [neg_one_mul,exp_neg,le_mul_inv_iff₀ (exp_pos _)];/-> ⊢ |f x| * rexp (‖x‖ ^ 2) ≤ B -/ simpa using h x
lemma cut {s ψ} (U:ℝ) (h:(Sys s).Allowed ψ) (c:ContDiff ℝ (⊤:ℕ∞) ψ) (G:GD ψ) (d:Fin 3→Fin 3→X3→ℝ) (g:∀ i k,GD (d i k)) (l:∀ i k,LD (Pi.single i (EuclideanSpace.single k 1)) ψ (d i k)) (N:∫ x,((∑ i,∑ k,d i k x^2)/2+(pot x-U)*ψ x^2)<0) : ∃ φ,(Sys s).IsState φ ∧ (Sys s).energy φ≤U := by
  let b:ContDiffBump (0:ℝ):=⟨1,2,by simp,by simp⟩
  have cb:ContDiff ℝ (⊤:ℕ∞) b:=b.contDiff
  have cb0:=cb.continuous
  --> cb0 : Continuous ↑b
  have cb1:=cb.continuous_deriv (by simp)
  --> cb1 : Continuous (deriv ↑b)
  have c0:=c.continuous
  --> c0 : Continuous ψ
  have d0:=fun i k=>(g i k).1
  --> d0 : ∀ (i k : Fin 3), Continuous (d i k)
  have cq:ContDiff ℝ (⊤:ℕ∞) qq := by unfold qq;/-> ⊢ ContDiff ℝ ↑⊤ fun x => ∑ i, ∑ c, (x i).ofLp c ^ 2 -/ fun_prop
  have cq0:=cq.continuous
  --> cq0 : Continuous qq
  obtain ⟨B,hB⟩:=b.hasCompactSupport.deriv.exists_bound_of_continuous cb1
  --> B : ℝ;  hB : ∀ (x : ℝ), ‖deriv (↑b) x‖ ≤ B
  let pr (i k:Fin 3):X3→L[ℝ]ℝ:=(EuclideanSpace.proj k).comp (ContinuousLinearMap.proj i:X3→L[ℝ]Space)
  let D (t:ℝ) (i k) (x:X3):=deriv b (t*qq x)*t*(2*(x i k*ψ x))+b (t*qq x)*d i k x
  have IV:Integrable fun x=>(pot x-U)*ψ x^2:=(G.sq.pot.sub (G.sq.cm U).int).cg fun x=>by simp [sub_mul]
  have C:ContinuousAt (fun t=>∫ x,((∑ i,∑ k,D t i k x^2)/2+b (t*qq x)^2*((pot x-U)*ψ x^2))) 0 := by
    refine continuousAt_of_dominated (bound:=fun x=>(∑ i,∑ k,(B*1*|2*(x i k*ψ x)|+1*|d i k x|)^2)/2+1^2*|(pot x-U)*ψ x^2|) (.of_forall fun t=>?_) ?_ ?_ (.of_forall fun x=>Continuous.continuousAt (by simp only [D];/-> x : X3  ⊢ Continuous fun x_1 => (∑ x_2, ∑ x_3, (deriv (↑b) (x_1 * qq x) * x_1 * (2 * ((x x_2).ofLp x_3 * ψ x)) + ↑b (x_1 * qq x) * d x_2 x_3 x) ^ 2) / 2 + ↑b (x_1 * qq x) ^ 2 * ((pot x - U) * ψ x ^ 2) -/ fun_prop))
    --> t : ℝ  ⊢ AEStronglyMeasurable (fun x => …) volume
    · exact AEStronglyMeasurable.fun_add (Continuous.aestronglyMeasurable (by simp only [D];fun_prop)) (AEStronglyMeasurable.fun_mul (Continuous.aestronglyMeasurable (by fun_prop)) IV.1)
    --> ⊢ ∀ᶠ (x : ℝ) in nhds 0, ∀ᵐ (a : X3), ‖(∑ i, ∑ k, D x i k a ^ 2) / 2 + ↑b (x * qq a) ^ 2 * ((pot a - U) * ψ a ^ 2)‖ ≤ (∑ i, ∑ k, (B * 1 * |2 * ((a i).ofLp k * ψ a)| + 1 * |d i k a|) ^ 2) / 2 + 1 ^ 2 * |(pot a - U) * ψ a ^ 2|
    · filter_upwards [Metric.closedBall_mem_nhds (0:ℝ) one_pos] with t ht
      --> t : ℝ;  ht : t ∈ Metric.closedBall 0 1
      --> ⊢ ∀ᵐ (a : X3), ‖(∑ i, ∑ k, D t i k a ^ 2) / 2 + ↑b (t * qq a) ^ 2 * ((pot a - U) * ψ a ^ 2)‖ ≤ …
      refine .of_forall fun x=>(abs_add_le _ _).trans ?_
      --> x : X3
      --> ⊢ |(∑ i, ∑ k, D t i k x ^ 2) / 2| + |↑b (t * qq x) ^ 2 * ((pot x - U) * ψ x ^ 2)| ≤ (∑ i, ∑ k, (B * 1 * |2 * ((x i).ofLp k * ψ x)| + 1 * |d i k x|) ^ 2) / 2 + 1 ^ 2 * |(pot x - U) * ψ x ^ 2|
      have t1:|t|≤1 := by simpa using ht
      have b1:|b (t*qq x)|≤1 := by rw [abs_of_nonneg b.nonneg];/-> ⊢ ↑b (t * qq x) ≤ 1 -/ exact b.le_one
      have B0:0≤B:=(norm_nonneg _).trans (hB 0)
      rw [abs_of_nonneg (by positivity),abs_mul,abs_pow]
      --> ⊢ (∑ i, ∑ k, D t i k x ^ 2) / 2 + |↑b (t * qq x)| ^ 2 * |(pot x - U) * ψ x ^ 2| ≤ …
      refine add_le_add (div_le_div_of_nonneg_right (sum_le_sum fun i _=>sum_le_sum fun k _=>?_) two_pos.le) (by gcongr)
      --> i : Fin 3;  x✝¹ : i ∈ univ;  k : Fin 3;  x✝ : k ∈ univ
      --> ⊢ D t i k x ^ 2 ≤ (B * 1 * |2 * ((x i).ofLp k * ψ x)| + 1 * |d i k x|) ^ 2
      rw [←sq_abs];refine pow_le_pow_left₀ (abs_nonneg _) ((abs_add_le _ _).trans ?_) 2
      --> ⊢ |deriv (↑b) (t * qq x) * t * (2 * ((x i).ofLp k * ψ x))| + |↑b (t * qq x) * d i k x| ≤ B * 1 * |2 * ((x i).ofLp k * ψ x)| + 1 * |d i k x|
      rw [abs_mul,abs_mul,abs_mul (b _)];gcongr;/-> ⊢ |deriv (↑b) (t * qq x)| ≤ B -/ exact hB _
    --> ⊢ Integrable (fun x => (∑ i, ∑ k, (B * 1 * |2 * ((x i).ofLp k * ψ x)| + 1 * |d i k x|) ^ 2) / 2 + 1 ^ 2 * |(pot x - U) * ψ x ^ 2|) volume
    · exact ((GD.sum _ fun i _=>GD.sum _ fun k _=>((((G.pm (PG.lin (pr i k))).cm 2).abs.cm _).add ((g i k).abs.cm _)).sq).int.div_const 2).add (IV.abs.const_mul _)
  have b0:b 0=1:=b.one_of_mem_closedBall (by simp [b])
  obtain ⟨t,ht,t0⟩:=(((C.eventually (gt_mem_nhds (show _<(0:ℝ) by simpa [D,b0] using N))).filter_mono nhdsWithin_le_nhds).and (eventually_mem_nhdsWithin (s:=Set.Ioi 0))).exists
  --> t : ℝ
  --> ht : ∫ (x : X3), (∑ i, ∑ k, D t i k x ^ 2) / 2 + ↑b (t * qq x) ^ 2 * ((pot x - U) * ψ x ^ 2) < 0
  --> t0 : t ∈ Set.Ioi 0
  rw [Set.mem_Ioi] at t0
  --> t0 : 0 < t
  let f (x):=b (t*qq x)*ψ x
  have cf:ContDiff ℝ (⊤:ℕ∞) f:=(cb.comp (contDiff_const.mul cq)).mul c
  have kf:HasCompactSupport f := by
    refine HasCompactSupport.intro (isCompact_closedBall 0 √(2/t)) fun x hx=>mul_eq_zero_of_left (b.zero_of_le_dist ?_) _
    --> x : X3;  hx : x ∉ Metric.closedBall 0 √(2 / t)  ⊢ b.rOut ≤ dist (t * qq x) 0
    contrapose! hx
    --> hx : dist (t * qq x) 0 < b.rOut  ⊢ x ∈ Metric.closedBall 0 √(2 / t)
    rw [mem_closedBall_zero_iff,pi_norm_le_iff_of_nonneg (sqrt_nonneg _)];intro i
    --> i : Fin 3  ⊢ ‖x i‖ ≤ √(2 / t)
    refine le_sqrt_of_sq_le (le_trans (b:=qq x) ?_ ?_)
    --> ⊢ ‖x i‖ ^ 2 ≤ qq x
    · rw [EuclideanSpace.real_norm_sq_eq];/-> ⊢ ∑ i_1, (x i).ofLp i_1 ^ 2 ≤ qq x -/ exact single_le_sum (f:=fun i=>∑ c,x i c^2) (fun _ _=>by positivity) (mem_univ i)
    --> ⊢ qq x ≤ 2 / t
    rw [le_div_iff₀' t0];rw [dist_zero_right] at hx;/-> hx : ‖t * qq x‖ < b.rOut  ⊢ t * qq x ≤ 2 -/ exact (le_abs_self _).trans hx.le
  have lf (i k):LD (Pi.single i (EuclideanSpace.single k 1)) f (D t i k) := by
    have q:LD (Pi.single i (EuclideanSpace.single k 1)) qq fun x=>2*x i k := by
      unfold qq;simp only [sq]
      --> ⊢ LD … (fun x => ∑ x_1, ∑ x_2, (x x_1).ofLp x_2 * (x x_1).ofLp x_2) fun x => 2 * (x i).ofLp k
      refine (LD.sum _ fun i _=>LD.sum _ fun k _=>(LD.lin (pr i k)).mul (LD.lin (pr i k))).cg fun x=>?_
      --> x : X3
      --> ⊢ ∑ i_1, ∑ i_2, ((pr i_1 i_2) … * (pr i_1 i_2) x + (pr i_1 i_2) x * (pr i_1 i_2) (Pi.single i (EuclideanSpace.single k 1))) = 2 * (x i).ofLp k
      fin_cases i <;> fin_cases k <;> simp [pr,Fin.sum_univ_three (f:=fun i=>∑ j:Fin 3,_),sum_add_distrib,Fin.sum_univ_three,two_mul]
    have:LD (Pi.single i (EuclideanSpace.single k 1)) (fun x=>b (t*qq x)) fun x=>deriv b (t*qq x)*(t*(2*x i k)):=fun x=>(cb.differentiable (by simp) (t*qq x)).hasDerivAt.comp_of_eq 0 (q.cm t x) (by simp)
    exact (this.mul (l i k)).cg fun x=>by simp only [D];/-> x : Fin 3 → Space  ⊢ deriv (↑b) (t * qq x) * (t * (2 * (x i).ofLp k)) * ψ x + ↑b (t * qq x) * d i k x = deriv (↑b) (t * qq x) * t * (2 * ((x i).ofLp k * ψ x)) + ↑b (t * qq x) * d i k x -/ ring
  have gf:=gdc cf.continuous kf
  --> gf : GD f
  have gD (i k):GD (D t i k):=(gdc ((cf.continuous_fderiv (by simp)).clm_apply continuous_const) (kf.fderiv_apply ℝ _)).cg ((lf i k).fd (cf.differentiable (by simp)))
  have IE:=((GD.sum univ fun i _=>GD.sum univ fun k _=>(gD i k).sq).int.div_const 2).fun_add gf.sq.pot
  --> IE : Integrable (fun i => (∑ i_1, ∑ i_2, D t i_1 i_2 i ^ 2) / 2 + pot i * f i ^ 2) volume
  have E:(∫ x,((∑ i,∑ k,D t i k x^2)/2+pot x*f x^2))<U*∫ x,f x^2 := by
    rw [←sub_neg,←integral_const_mul,←integral_sub IE (gf.sq.cm U).int]
    --> ⊢ ∫ (a : X3), (∑ i, ∑ i_1, D t i i_1 a ^ 2) / 2 + pot a * f a ^ 2 - U * f a ^ 2 ∂volume < 0
    exact (icg fun x=>by simp only [f];ring).trans_lt ht
  have n0:0<∫ x,f x^2 := by
    by_cases z:∀ x,f x=0
    --> z : ∀ (x : X3), f x = 0
    · have this (i k x):D t i k x=0 := by rw [←(lf i k).fd (cf.differentiable (by simp)),show f=fun _=>0 from funext z];/-> ⊢ (fderiv ℝ (fun x => 0) x) (Pi.single i (EuclideanSpace.single k 1)) = 0 -/ simp
      simp [z,this] at E
    --> z : ¬∀ (x : X3), f x = 0
    obtain ⟨x,z⟩:=not_forall.1 z
    --> x : X3;  z : ¬f x = 0
    exact integral_pos_of_integrable_nonneg_nonzero gf.sq.1 gf.sq.int (fun x=>sq_nonneg _) (pow_ne_zero 2 z)
  obtain ⟨a,ha⟩:∃ a:ℝ,a^2=(∫ x,f x^2)⁻¹:=⟨_,sq_sqrt (by positivity)⟩
  have ca:ContDiff ℝ (⊤:ℕ∞) fun x=>a*f x:=contDiff_const.mul cf
  refine ⟨fun x=>a*f x,⟨ca,kf.mul_left,alw (alw h fun q=>b (t*q)) fun _=>a,?_⟩,?_⟩
  --> ⊢ ∫ (x : Fin 3 → Space), (fun x => a * f x) x ^ 2 = 1
  · simp only [mul_pow,integral_const_mul,ha,inv_mul_cancel₀ n0.ne']
  --> ⊢ ((Sys s).energy fun x => a * f x) ≤ U
  refine le_trans (le_of_eq ?_) ((inv_mul_le_iff₀' n0).2 E.le)
  --> ⊢ ((Sys s).energy fun x => a * f x) = (∫ (x : X3), f x ^ 2)⁻¹ * ∫ (x : X3), (∑ i, ∑ k, D t i k x ^ 2) / 2 + pot x * f x ^ 2
  rw [←ha,←integral_const_mul];refine icg fun x=>?_
  --> x : Fin 3 → Space
  --> ⊢ kinetic (Sys s).mass (fun x => a * f x) x + (Sys s).potential x * (fun x => a * f x) x ^ 2 = a ^ 2 * ((∑ i, ∑ k, D t i k x ^ 2) / 2 + pot x * f x ^ 2)
  change ∑ i,∑ k,_/(2*1)+pot x*_=_
  --> ⊢ ∑ i, ∑ k, (fderiv ℝ (fun x => a * f x) x) (Pi.single i (EuclideanSpace.single k 1)) ^ 2 / (2 * 1) + pot x * (fun x => a * f x) x ^ 2 = …
  simp only [((lf _ _).cm a).fd (ca.differentiable (by simp)),Fin.sum_univ_three];ring
end Up

end
noncomputable section
set_option maxHeartbeats 1000000
open MeasureTheory Numerics Finset Real


lemma srm (a b:ℕ) (f:ℕ→ℝ) : ∑ n∈range (a*b),f n=∑ k∈range b,∑ r∈range a,f (a*k+r) := by
  induction b with
  | zero=>simp
  | succ b h=>rw [Nat.mul_succ,sum_range_add,h,sum_range_succ]
namespace Up
def eg (s k:ℕ) (x:X3) := exp (-(∑ i:Fin 3,∑ j:Fin 3,uA0 s k i j*∑ c,x i c*x j c)+2*∑ i:Fin 3,ub0 s k i*x i 2)
def lf (s k h:ℕ) (c:Fin 3) (x:X3) := if s=0 then 1 else ∑ i:Fin 3,kd i (upq s k h)*x i c
def px (r:ℕ) (x:X3) : X3 := ![x (Fin.ofNat 3 (pe3 r 0)),x (Fin.ofNat 3 (pe3 r 1)),x (Fin.ofNat 3 (pe3 r 2))]
set_option maxHeartbeats 2000000 in
lemma atme (s n x) : atm s n x=lf s (n/12) (n%12/6%2) 0 (px (n%6) x)*lf s (n/12) ((1+n%12/6)%2) 1 (px (n%6) x)*eg s (n/12) (px (n%6) x) := by
  simp only [atm,a1,prod_mul_distrib,ga,←exp_sum,eg]
  --> ⊢ (∏ x_1, af (Ff s n (↑x_1) 3) (ax x_1 x)) * rexp (∑ x_1, (-(ax x_1 x ⬝ᵥ Matrix.mulVec (Am s n) (ax x_1 x)) + 2 * bv s n ↑x_1 ⬝ᵥ ax x_1 x)) = … * rexp (-∑ x_1, ∑ x_2, uA0 s (n / 12) ↑x_1 ↑x_2 * ∑ x_3, (px (n % 6) x x_1).ofLp x_3 * (px (n % 6) x x_2).ofLp x_3 + 2 * ∑ x_1, ub0 s (n / 12) ↑x_1 * (px (n % 6) x x_1).ofLp 2)
  have h:n%6<6 := by omega
  refine congrArg₂ _ ?_ (congrArg _ ?_)
  --> ⊢ ∏ x_1, af (Ff s n (↑x_1) 3) (ax x_1 x) = …
  all_goals
    simp only [af,Ff,fc,fl,lf,Am,uA,bv,ub,dotProduct,Matrix.mulVec,Matrix.of_apply,ax,Fin.sum_univ_three,Fin.prod_univ_three,lt_irrefl,if_false]
    generalize n%6=r at *
  --> r : ℕ;  h : r < 6  ⊢ (long)
  · by_cases z:s=0
    --> z : s = 0  ⊢ (long)
    · simp [z]
    --> z : ¬s = 0  ⊢ (long)
    interval_cases r <;> simp [z,ip3,px,pe3,-mul_eq_mul_left_iff,-mul_eq_mul_right_iff] <;> ring!
  --> r : ℕ;  h : r < 6  ⊢ (long)
  interval_cases r <;> simp [ip3,px,pe3] <;> ring!
def Ph (s k:ℕ) (x:X3) := (lf s k 0 0 x*lf s k 1 1 x-s*(lf s k 1 0 x*lf s k 0 1 x))*eg s k x
lemma alup (s) (hs:s<2) : (Sys s).Allowed fun x=>∑ n∈range (12*un s),uc s n*atm s n x := by
  have e (x):∑ n∈range (12*un s),uc s n*atm s n x=∑ k∈range (un s),∑ r∈range 6,spin r (uc0 s k 0) (uc0 s k 1)*Ph s k (px r x) := by
    rw [srm];refine sum_congr rfl fun k _=>?_
    --> k : ℕ;  x✝ : k ∈ range (un s)  ⊢ ∑ r ∈ range 12, uc s (12 * k + r) * atm s (12 * k + r) x = …
    have a (r):(12*k+r)/12=k+r/12 := by omega
    have b (r):(12*k+r)%6=r%6 := by omega
    simp only [atme,uc,a,b,Nat.mul_add_mod]
    --> ⊢ ∑ x_1 ∈ range 12, (spin (x_1 % 6) (uc0 s (k + x_1 / 12) 0) (uc0 s (k + x_1 / 12) 1) * if x_1 % 12 < 6 then 1 else -↑s) * (lf s (k + x_1 / 12) (x_1 % 12 / 6 % 2) 0 (px (x_1 % 6) x) * lf s (k + x_1 / 12) ((1 + x_1 % 12 / 6) % 2) 1 (px (x_1 % 6) x) * eg s (k + x_1 / 12) (px (x_1 % 6) x)) = …
    simp [sum_range_succ,Ph];ring
  simp only [e]
  --> ⊢ (Sys s).Allowed fun x => ∑ k ∈ range (un s), ∑ r ∈ range 6, spin r (uc0 s k 0) (uc0 s k 1) * Ph s k (px r x)
  have c (g:Space→Space) (r x):px r (g∘x)=g∘px r x := by funext i;/-> i : Fin 3  ⊢ px r (g ∘ x) i = (g ∘ px r x) i -/ fin_cases i <;> rfl
  have ro (k t x):Ph s k (rotateAboutZ t∘x)=Ph s k x := by
    have this (a b:Space):∑ c,rotateAboutZ t a c*rotateAboutZ t b c=∑ c,a c*b c := by
      simp [rotateAboutZ,Fin.sum_univ_three];/-> ⊢ (cos t * a.ofLp 0 - sin t * a.ofLp 1) * (cos t * b.ofLp 0 - sin t * b.ofLp 1) + (sin t * a.ofLp 0 + cos t * a.ofLp 1) * (sin t * b.ofLp 0 + cos t * b.ofLp 1) = a.ofLp 0 * b.ofLp 0 + a.ofLp 1 * b.ofLp 1 -/ linear_combination (a 0*b 0+a 1*b 1)*sin_sq_add_cos_sq t
    simp only [Ph,eg,Function.comp_apply,this];congr 1
    --> ⊢ lf s k 0 0 (rotateAboutZ t ∘ x) * lf s k 1 1 (rotateAboutZ t ∘ x) - ↑s * (lf s k 1 0 (rotateAboutZ t ∘ x) * lf s k 0 1 (rotateAboutZ t ∘ x)) = lf s k 0 0 x * lf s k 1 1 x - ↑s * (lf s k 1 0 x * lf s k 0 1 x)
    interval_cases s <;> simp [lf,Fin.sum_univ_three,rotateAboutZ]
    --> hs : 1 < 2
    --> e : ∀ (x : X3), ∑ n ∈ range (12 * un 1), uc 1 n * atm 1 n x = ∑ k ∈ range (un 1), ∑ r ∈ range 6, spin r (uc0 1 k 0) (uc0 1 k 1) * Ph 1 k (px r x)
    --> ⊢ (long)
    have:=sin_sq_add_cos_sq t;clear * - this;/-> this : sin t ^ 2 + cos t ^ 2 = 1  ⊢ (long) -/ grind
  have mi (k) (x:X3):Ph s k ((fun r:Space=>!₂[r 0,-r 1,r 2])∘x)=(-1)^s*Ph s k x := by
    unfold Ph;rw [←mul_assoc ((-1)^s)];congr 1
    --> ⊢ lf s k 0 0 … * lf s k 1 1 ((fun r => !₂[r.ofLp 0, -r.ofLp 1, r.ofLp 2]) ∘ x) - ↑s * (lf s k 1 0 ((fun r => !₂[r.ofLp 0, -r.ofLp 1, r.ofLp 2]) ∘ x) * lf s k 0 1 ((fun r => !₂[r.ofLp 0, -r.ofLp 1, r.ofLp 2]) ∘ x)) = (-1) ^ s * (lf s k 0 0 x * lf s k 1 1 x - ↑s * (lf s k 1 0 x * lf s k 0 1 x))
    · interval_cases s <;> simp [lf,Fin.sum_univ_three];/-> hs : 1 < 2;  e : ∀ (x : X3), ∑ n ∈ range (12 * un 1), uc 1 n * atm 1 n x = ∑ k ∈ range (un 1), ∑ r ∈ range 6, spin r (uc0 1 k 0) (uc0 1 k 1) * Ph 1 k (px r x);  ro : ∀ (k : ℕ) (t : ℝ) (x : Fin 3 → Space), Ph 1 k (rotateAboutZ t ∘ x) = Ph 1 k x  ⊢ (long) -/ ring
    --> ⊢ eg s k ((fun r => !₂[r.ofLp 0, -r.ofLp 1, r.ofLp 2]) ∘ x) = eg s k x
    simp [eg,Fin.sum_univ_three]
  refine ⟨fun i j u v x=>?_,fun j u x=>?_,fun t x=>?_,fun x=>?_⟩
  --> i j : Fin 3;  u : i ≠ j;  v : ↑i < 2 ↔ ↑j < 2;  x : Fin 3 → Space
  --> ⊢ (fun x => …) (x ∘ ⇑(Equiv.swap i j)) = -(fun x => ∑ k ∈ range (un s), ∑ r ∈ range 6, spin r (uc0 s k 0) (uc0 s k 1) * Ph s k (px r x)) x
  · beta_reduce;rw [←sum_neg_distrib];refine sum_congr rfl fun k _=>?_
    --> k : ℕ;  x✝ : k ∈ range (un s)
    --> ⊢ ∑ r ∈ range 6, spin r (uc0 s k 0) (uc0 s k 1) * Ph s k (px r (x ∘ ⇑(Equiv.swap i j))) = -…
    fin_cases i <;> fin_cases j <;> simp at u v <;> simp [sum_range_succ,spin,px,pe3,Equiv.swap_apply_def] <;> ring!
  --> j : Fin 3;  u : 2 ≤ ↑j;  x : Fin 3 → Space
  --> ⊢ (fun x => …) x = ∑ i with ↑i < 2, (fun x => ∑ k ∈ range (un s), ∑ r ∈ range 6, spin r (uc0 s k 0) (uc0 s k 1) * Ph s k (px r x)) (x ∘ ⇑(Equiv.swap i j))
  · beta_reduce;rw [sum_comm (s:=filter _ _)];refine sum_congr rfl fun k _=>?_
    --> k : ℕ;  x✝ : k ∈ range (un s)
    --> ⊢ … = ∑ x_1 with ↑x_1 < 2, ∑ r ∈ range 6, spin r (uc0 s k 0) (uc0 s k 1) * Ph s k (px r (x ∘ ⇑(Equiv.swap x_1 j)))
    obtain rfl:j=2 := by omega
    --> ⊢ … = ∑ x_1 with ↑x_1 < 2, ∑ r ∈ range 6, spin r (uc0 s k 0) (uc0 s k 1) * Ph s k (px r (x ∘ ⇑(Equiv.swap x_1 2)))
    rw [sum_filter,Fin.sum_univ_three]
    --> ⊢ … = ((if ↑0 < 2 then ∑ r ∈ range 6, spin r (uc0 s k 0) (uc0 s k 1) * Ph s k (px r (x ∘ ⇑(Equiv.swap 0 2))) else 0) + if ↑1 < 2 then ∑ r ∈ range 6, spin r (uc0 s k 0) (uc0 s k 1) * Ph s k (px r (x ∘ ⇑(Equiv.swap 1 2))) else 0) + if ↑2 < 2 then ∑ r ∈ range 6, spin r (uc0 s k 0) (uc0 s k 1) * Ph s k (px r (x ∘ ⇑(Equiv.swap 2 2))) else 0
    simp [sum_range_succ,spin,px,pe3,Equiv.swap_apply_def];ring!
  --> t : ℝ;  x : Fin 3 → Space
  --> ⊢ (fun x => …) (rotateAboutZ t ∘ x) + (fun x => ∑ k ∈ range (un s), ∑ r ∈ range 6, spin r (uc0 s k 0) (uc0 s k 1) * Ph s k (px r x)) (rotateAboutZ (-t) ∘ x) = 2 * cos (↑0 * t) * (fun x => ∑ k ∈ range (un s), ∑ r ∈ range 6, spin r (uc0 s k 0) (uc0 s k 1) * Ph s k (px r x)) x
  · simp [c,ro,two_mul]
  --> x : Fin 3 → Space
  --> ⊢ (fun x => …) ((fun r => !₂[r.ofLp 0, -r.ofLp 1, r.ofLp 2]) ∘ x) = (-1) ^ s * (fun x => ∑ k ∈ range (un s), ∑ r ∈ range 6, spin r (uc0 s k 0) (uc0 s k 1) * Ph s k (px r x)) x
  · simp only [c,mi,mul_sum,mul_left_comm]
theorem upp (s) (hs:s<2) (h:okup s) : ∃ φ,(Sys s).IsState φ ∧ (Sys s).energy φ≤upper s := by
  have P (n) (a:n∈range (12*un s)):(Am s n).PosDef := by
    obtain ⟨p,q⟩:=h.1 n (mem_range.1 a)
    --> p : ∀ i < 3, ∀ j < 3, uA s n i j = uA s n j i;  q : psd 3 fun i j => uA s n i j - kd i j / 1000
    refine .of_dotProduct_mulVec_pos (by ext i j;exact p j j.2 i i.2) fun x z=>?_
    --> x : Fin 3 → ℝ;  z : x ≠ 0  ⊢ 0 < star x ⬝ᵥ Matrix.mulVec (Am s n) x
    have a:=q fun i=>if i=0 then x 0 else if i=1 then x 1 else x 2
    --> a : 0 ≤ ∑ i ∈ range 3, ∑ j ∈ range 3, (if i = 0 then x 0 else if i = 1 then x 1 else x 2) * (fun i j => uA s n i j - kd i j / 1000) i j * if j = 0 then x 0 else if j = 1 then x 1 else x 2
    have b:=Matrix.dotProduct_star_self_pos_iff.2 z
    --> b : 0 < star x ⬝ᵥ x
    simp [sum_range_succ,kd,dotProduct,Matrix.mulVec,Am,Fin.sum_univ_three] at a b ⊢
    --> a : 0 ≤ x 0 * (uA s n 0 0 - 1000⁻¹) * x 0 + x 0 * uA s n 0 1 * x 1 + x 0 * uA s n 0 2 * x 2 + (x 1 * uA s n 1 0 * x 0 + x 1 * (uA s n 1 1 - 1000⁻¹) * x 1 + x 1 * uA s n 1 2 * x 2) + (x 2 * uA s n 2 0 * x 0 + x 2 * uA s n 2 1 * x 1 + x 2 * (uA s n 2 2 - 1000⁻¹) * x 2)
    --> b : 0 < x 0 * x 0 + x 1 * x 1 + x 2 * x 2
    --> ⊢ 0 < x 0 * (uA s n 0 0 * x 0 + uA s n 0 1 * x 1 + uA s n 0 2 * x 2) + x 1 * (uA s n 1 0 * x 0 + uA s n 1 1 * x 1 + uA s n 1 2 * x 2) + x 2 * (uA s n 2 0 * x 0 + uA s n 2 1 * x 1 + uA s n 2 2 * x 2)
    linarith
  refine cut _ (alup s hs) ?_ (GD.sum _ fun n a=>(gat (P n a)).cm _) (fun i k x=>∑ n∈range (12*un s),uc s n*dat s n i k x) (fun i k=>GD.sum _ fun n a=>(gdat (P n a) i k).cm _) (fun i k=>LD.sum _ fun n a=>(ldat (P n a) i k).cm _) (Eq.trans_lt ?_ h.2)
  --> ⊢ ContDiff ℝ ↑⊤ fun x => ∑ n ∈ range (12 * un s), uc s n * atm s n x
  · simp only [atm,a1,af,ga,ax,Fin.prod_univ_three,dotProduct,Matrix.mulVec];fun_prop
  --> ⊢ ∫ (x : X3), (∑ i, ∑ k, (∑ n ∈ range (12 * un s), uc s n * dat s n i k x) ^ 2) / 2 + (pot x - upper s) * (∑ n ∈ range (12 * un s), uc s n * atm s n x) ^ 2 = ∑ n ∈ range (12 * un s), row s n
  trans ∫ x,∑ n∈range (12*un s),∑ m∈range (12*un s),uc s n*uc s m*hd s n m x
  --> ⊢ … = ∫ (x : X3), ∑ n ∈ range (12 * un s), ∑ m ∈ range (12 * un s), uc s n * uc s m * hd s n m x
  · refine icg fun x=>?_
    --> x : X3
    --> ⊢ (∑ i, ∑ k, (∑ n ∈ range (12 * un s), uc s n * dat s n i k x) ^ 2) / 2 + (pot x - upper s) * (∑ n ∈ range (12 * un s), uc s n * atm s n x) ^ 2 = ∑ n ∈ range (12 * un s), ∑ m ∈ range (12 * un s), uc s n * uc s m * hd s n m x
    simp only [Fin.sum_univ_three,sq,sum_mul_sum,hd];simp only [mul_sum,←sum_add_distrib,sum_div]
    exact sum_congr rfl fun _ _=>sum_congr rfl fun _ _=>by ring
  --> ⊢ ∫ (x : X3), ∑ n ∈ range (12 * un s), ∑ m ∈ range (12 * un s), uc s n * uc s m * hd s n m x = ∑ n ∈ range (12 * un s), row s n
  have I (n a m b):=(ihel (P n a) (P m b)).1.const_mul (uc s n*uc s m)
  --> I : ∀ n ∈ range (12 * un s), ∀ m ∈ range (12 * un s), Integrable (fun x => uc s n * uc s m * hd s n m x) volume
  rw [integral_finset_sum _ fun n a=>integrable_finset_sum _ (I n a)];refine sum_congr rfl fun n a=>?_
  --> n : ℕ;  a : n ∈ range (12 * un s)
  --> ⊢ ∫ (a : X3), ∑ i ∈ range (12 * un s), uc s n * uc s i * hd s n i a = row s n
  rw [integral_finset_sum _ (I n a)];refine sum_congr rfl fun m b=>?_
  --> m : ℕ;  b : m ∈ range (12 * un s)
  --> ⊢ ∫ (a : X3), uc s n * uc s m * hd s n m a = if uc s n = 0 ∨ uc s m = 0 then 0 else uc s n * uc s m * hel s n m
  rw [integral_const_mul,(ihel (P n a) (P m b)).2];split_ifs with z
  --> z : uc s n = 0 ∨ uc s m = 0  ⊢ uc s n * uc s m * hel s n m = 0
  · rcases z with z|z <;> simp [z]
  --> z : ¬(uc s n = 0 ∨ uc s m = 0)  ⊢ uc s n * uc s m * hel s n m = uc s n * uc s m * hel s n m
  rfl
end Up

end
noncomputable section
set_option maxHeartbeats 1000000
open MeasureTheory Numerics Finset Real

namespace Lo
def ek (k:Fin 3):Space:=EuclideanSpace.single k 1
def Bd (f:Space→ℝ):Prop:=AEStronglyMeasurable f volume ∧ ∃ B,∀ x,|f x|≤B
def BI (f:Space→ℝ):Prop:=Integrable f ∧ ∃ B,∀ x,|f x|≤B
section
variable {f g f' g':Space→ℝ} {k:Fin 3}
lemma BI.bd (h:BI f):Bd f:=⟨h.1.1,h.2⟩
lemma gbi (h:GD f):BI f:=⟨h.int,h.bd⟩
lemma BI.bm (h:BI g) (b:Bd f):BI fun x=>f x*g x := by
  obtain ⟨m,B,b⟩:=b;obtain ⟨i,C,c⟩:=h
  --> m : AEStronglyMeasurable f volume;  B : ℝ;  b : ∀ (x : Space), |f x| ≤ B;  i : Integrable g volume
  --> C : ℝ;  c : ∀ (x : Space), |g x| ≤ C
  exact ⟨i.bdd_mul m (.of_forall b),B*C,fun x=>by rw [abs_mul];/-> x : Space  ⊢ |f x| * |g x| ≤ B * C -/ exact mul_le_mul (b x) (c x) (abs_nonneg _) ((abs_nonneg _).trans (b x))⟩
lemma BI.mul (h:BI f) (b:BI g):BI fun x=>f x*g x:=b.bm h.bd
lemma BI.cm (h:BI f) (c:ℝ):BI fun x=>c*f x:=h.bm ⟨aestronglyMeasurable_const,|c|,fun _=>le_rfl⟩
lemma BI.add (h:BI f) (b:BI g):BI fun x=>f x+g x := by
  obtain ⟨m,B,b⟩:=b;obtain ⟨i,C,c⟩:=h
  exact ⟨i.add m,C+B,fun x=>(abs_add_le _ _).trans (add_le_add (c x) (b x))⟩
lemma BI.sub (h:BI f) (b:BI g):BI fun x=>f x-g x:=by simpa [sub_eq_add_neg] using h.add (b.cm (-1))
lemma BI.dv (h:BI f):Integrable fun x=>f x/‖x‖:=by simpa using int_div h.1 h.2 0 1 (by omega)
lemma BI.dv2 (h:BI f):Integrable fun x=>f x/‖x‖^2:=by simpa using int_div h.1 h.2 0 2 le_rfl
def OD (k:Fin 3) (f g:Space→ℝ):Prop:=∀ x,x≠0→HasDerivAt (fun t:ℝ=>f (x+t•ek k)) (g x) 0
lemma OD.cg (h:OD k f f') (e:∀ x,‖x‖≠0→f' x=g' x):OD k f g':=fun x n=>e x (norm_ne_zero_iff.2 n)▸h x n
lemma OD.mul (h:OD k f f') (b:OD k g g'):OD k (fun x=>f x*g x) fun x=>f' x*g x+f x*g' x:=fun x n=>by simpa using (h x n).fun_mul (b x n)
lemma aek (k:Fin 3):∀ᵐ x:Space,x k≠0 := by
  have:(EuclideanSpace.proj k:Space→L[ℝ]ℝ).ker≠⊤:=fun z=>by
    have:ek k∈(EuclideanSpace.proj k:Space→L[ℝ]ℝ).ker:=z▸Submodule.mem_top
    simp [ek] at this
  exact measure_eq_zero_iff_ae_notMem.1 (Measure.addHaar_submodule volume _ this)
lemma ae0:∀ᵐ x:Space,‖x‖≠0:=(aek 0).mono fun x h z=>h (by simp [norm_eq_zero.1 z])
lemma OD.int (h:OD k f g) (a:Integrable f) (b:Integrable g):∫ x,g x=0 := by
  obtain ⟨j,n⟩:=exists_ne k
  have e (f:Space→ℝ):f=ᵐ[volume] fun x=>if x j=0 then 0 else f x:=(aek j).mono fun x h=>by simp [h]
  rw [integral_congr_ae (e g)]
  refine LD.int (v:=ek k) (fun x=>?_) (a.congr (e f)) (b.congr (e g))
  have this (t:ℝ):(x+t•ek k) j=x j:=by simp [ek,n]
  simp only [this];split_ifs with z
  exact hasDerivAt_const _ _
  exact h x fun q=>z (by simp [q])
def ww (k:Fin 3) (x:Space):ℝ:=x k/‖x‖
lemma bw (k):Bd (ww k):=⟨Measurable.aestronglyMeasurable (by unfold ww;fun_prop),1,fun x=>by rw [ww,abs_div,abs_norm];/-> ⊢ |x.ofLp k| / ‖x‖ ≤ 1 -/ exact div_le_one_of_le₀ (PiLp.norm_apply_le x k) (norm_nonneg _)⟩
lemma nsq (x:Space):‖x‖^2=x 0^2+x 1^2+x 2^2:=by simp [EuclideanSpace.norm_sq_eq,Fin.sum_univ_three]
lemma sw {x:Space} (h:‖x‖≠0):ww 0 x^2+ww 1 x^2+ww 2 x^2=1:=by unfold ww;field_simp;rw [nsq]
lemma odn:OD k (‖·‖) (ww k):=fun x n=>by
  have:=((((hasDerivAt_id (0:ℝ)).smul_const (ek k)).const_add x).norm_sq).sqrt (by simpa using n)
  simp only [sqrt_sq (norm_nonneg _)] at this
  refine this.congr_deriv ?_
  simp [ek,EuclideanSpace.inner_single_right,ww];ring
lemma OD.dv (h:OD k f f'):OD k (fun x=>f x/‖x‖) fun x=>f' x/‖x‖-ww k x*f x/‖x‖^2:=fun x n=>by
  --> ⊢ HasDerivAt (fun t => (fun x => f x / ‖x‖) (x + t • ek k)) ((fun x => f' x / ‖x‖ - ww k x * f x / ‖x‖ ^ 2) x) 0
  refine ((h x n).fun_div (odn (k:=k) x n) (by simpa using n)).congr_deriv ?_
  --> ⊢ (f' x * (fun x => ‖x‖) (x + 0 • ek k) - f (x + 0 • ek k) * ww k x) / (fun x => ‖x‖) (x + 0 • ek k) ^ 2 = … x
  have:=norm_ne_zero_iff.2 n
  --> this : ‖x‖ ≠ 0
  simp;/-> ⊢ (f' x * ‖x‖ - f x * ww k x) / ‖x‖ ^ 2 = f' x / ‖x‖ - ww k x * f x / ‖x‖ ^ 2 -/ field_simp
lemma odw:OD k (ww k) fun x=>(1-ww k x^2)/‖x‖ := by
  have:OD k (fun x=>x k) fun _=>1:=fun x _=>((hasDerivAt_id' (0:ℝ)).const_add (x k)).congr_of_eventuallyEq (.of_forall fun t=>by simp [ek])
  --> this : OD k (fun x => x.ofLp k) fun x => 1
  exact this.dv.cg fun x n=>by unfold ww;/-> x : Space;  n : ‖x‖ ≠ 0  ⊢ 1 / ‖x‖ - x.ofLp k / ‖x‖ * x.ofLp k / ‖x‖ ^ 2 = (1 - (x.ofLp k / ‖x‖) ^ 2) / ‖x‖ -/ field_simp
end
structure W1 (u:Space→ℝ) (d:Fin 3→Space→ℝ):Prop where
  a:BI u
  b:∀ k,BI (d k)
  c:∀ k,OD k u (d k)
lemma hardy {u d} (h:W1 u d):∫ x,u x*u x/‖x‖^2≤4*∫ x,∑ k,d k x*d k x := by
  have U:=h.a.mul h.a
  --> U : BI fun x => u x * u x
  let g (k x):=2*(ww k x*(u x*d k x))/‖x‖+(u x*u x-2*(ww k x*(ww k x*(u x*u x))))/‖x‖^2
  have I (k):Integrable (g k):=(((h.a.mul (h.b k)).bm (bw k)).cm 2).dv.add (U.sub (((U.bm (bw k)).bm (bw k)).cm 2)).dv2
  have Z (k):∫ x,g k x=0:=OD.int ((odw.mul ((h.c k).mul (h.c k))).dv.cg fun x n=>by simp only [g];ring) (U.bm (bw k)).dv (I k)
  have J:=(integrable_finset_sum univ fun k _=>((h.b k).mul (h.b k)).1).const_mul 4
  --> J : Integrable (fun x => 4 * ∑ i, d i x * d i x) volume
  have K:=integrable_finset_sum univ fun k _=>I k
  --> K : Integrable (fun a => ∑ i, g i a) volume
  have:=integral_mono_ae U.dv2 (J.fun_add (K.const_mul 2)) (ae0.mono fun x n=>by
    --> x : Space;  n : ‖x‖ ≠ 0
    --> ⊢ (fun x => u x * u x / ‖x‖ ^ 2) x ≤ (fun i => 4 * ∑ i_1, d i_1 i * d i_1 i + 2 * ∑ i_1, g i_1 i) x
    have:0≤∑ k,(2*d k x+ww k x*u x/‖x‖)^2:=by positivity
    simp only [g,Fin.sum_univ_three] at this ⊢
    --> this : 0 ≤ (2 * d 0 x + ww 0 x * u x / ‖x‖) ^ 2 + (2 * d 1 x + ww 1 x * u x / ‖x‖) ^ 2 + (2 * d 2 x + ww 2 x * u x / ‖x‖) ^ 2
    --> ⊢ u x * u x / ‖x‖ ^ 2 ≤ 4 * (d 0 x * d 0 x + d 1 x * d 1 x + d 2 x * d 2 x) + 2 * (2 * (ww 0 x * (u x * d 0 x)) / ‖x‖ + (u x * u x - 2 * (ww 0 x * (ww 0 x * (u x * u x)))) / ‖x‖ ^ 2 + (2 * (ww 1 x * (u x * d 1 x)) / ‖x‖ + (u x * u x - 2 * (ww 1 x * (ww 1 x * (u x * u x)))) / ‖x‖ ^ 2) + (2 * (ww 2 x * (u x * d 2 x)) / ‖x‖ + (u x * u x - 2 * (ww 2 x * (ww 2 x * (u x * u x)))) / ‖x‖ ^ 2))
    linear_combination this+5*(u x*u x/‖x‖^2)*sw n)
  --> this : ∫ (x : Space), u x * u x / ‖x‖ ^ 2 ≤ ∫ (x : Space), 4 * ∑ i, d i x * d i x + 2 * ∑ i, g i x
  rw [integral_add J (K.const_mul 2),integral_const_mul,integral_const_mul,integral_finset_sum _ fun k _=>I k] at this
  --> this : ∫ (x : Space), u x * u x / ‖x‖ ^ 2 ≤ (4 * ∫ (a : Space), ∑ i, d i a * d i a) + 2 * ∑ i, ∫ (a : Space), g i a
  simpa [Z] using this
lemma four0 {h:Space→ℂ} (i:Integrable h) (z:∀ ξ:Space,∫ x,h x*Complex.exp (inner ℝ ξ x*Complex.I)=0):∀ᵐ x,h x=0 := …  -- left out, as it's proved elsewhere
lemma ser0 {g:Space→ℂ} {l:Space→ℝ} (m:AEStronglyMeasurable g volume) (c:Continuous l) (i:Integrable fun x=>‖g x‖*exp |l x|) (z:∀ n:ℕ,∫ x,g x*l x^n=0):∫ x,g x*Complex.exp (l x*Complex.I)=0 := by
  have E (x):HasSum (fun n:ℕ=>‖g x‖*(|l x|^n/n.factorial)) (‖g x‖*exp |l x|):=by rw [exp_eq_exp_ℝ];have q:=(NormedSpace.expSeries_div_hasSum_exp (|l x|:ℝ)).mul_left ‖g x‖;/-> q : HasSum (fun i => ‖g x‖ * (|l x| ^ i / ↑i.factorial)) (‖g x‖ * NormedSpace.exp |l x|)  ⊢ HasSum (fun n => ‖g x‖ * (|l x| ^ n / ↑n.factorial)) (‖g x‖ * NormedSpace.exp |l x|) -/ exact q
  have:=hasSum_integral_of_dominated_convergence (μ:=volume) (F:=fun (n:ℕ) x=>g x*((l x*Complex.I)^n/n.factorial)) (f:=fun x=>g x*Complex.exp (l x*Complex.I)) (fun n x=>‖g x‖*(|l x|^n/n.factorial)) (fun n=>m.mul (Continuous.aestronglyMeasurable (by fun_prop))) (fun n=>.of_forall fun x=>by simp) (.of_forall fun x=>(E x).summable) (i.cg fun x=>(E x).tsum_eq.symm) (.of_forall fun x=>by rw [Complex.exp_eq_exp_ℂ];have q:=(NormedSpace.expSeries_div_hasSum_exp (l x*Complex.I:ℂ)).mul_left (g x);/-> x : Space;  q : HasSum (fun i => g x * ((↑(l x) * Complex.I) ^ i / ↑i.factorial)) (g x * NormedSpace.exp (↑(l x) * Complex.I))  ⊢ HasSum (fun n => g x * ((↑(l x) * Complex.I) ^ n / ↑n.factorial)) (g x * NormedSpace.exp (↑(l x) * Complex.I)) -/ exact q)
  --> this : HasSum (fun n => ∫ (a : Space), g a * ((↑(l a) * Complex.I) ^ n / ↑n.factorial)) (∫ (a : Space), g a * Complex.exp (↑(l a) * Complex.I))
  simp only [mul_pow,mul_div_assoc,←mul_assoc,integral_mul_const,z,zero_mul] at this
  --> this : HasSum (fun n => 0) (∫ (a : Space), g a * Complex.exp (↑(l a) * Complex.I))
  exact this.unique hasSum_zero
lemma mom0 {h:Space→ℝ} (m:AEStronglyMeasurable h volume) (i:Integrable fun x=>h x*exp (‖x‖/2)) (z:∀ (ξ:Space) (n:ℕ),∫ x,h x*inner ℝ ξ x^n=0):∀ᵐ x,h x=0 := by
  have i0:Integrable h:=i.mono m (.of_forall fun x=>by rw [norm_mul];/-> x : Space  ⊢ ‖h x‖ ≤ ‖h x‖ * ‖rexp (‖x‖ / 2)‖ -/ exact le_mul_of_one_le_right (norm_nonneg _) (by simp;/-> ⊢ 0 ≤ ‖x‖ / 2 -/ positivity))
  refine (four0 (h:=fun x=>h x) i0.ofReal fun ξ=>?_).mono fun x=>by simp
  --> ξ : Space  ⊢ ∫ (x : Space), ↑(h x) * Complex.exp (↑(inner ℝ ξ x) * Complex.I) = 0
  obtain ⟨N,hN⟩:=exists_nat_gt (4*‖ξ‖)
  --> N : ℕ;  hN : 4 * ‖ξ‖ < ↑N
  have N0:(0:ℝ)<N:=lt_of_le_of_lt (by positivity) hN
  obtain ⟨l,hl⟩:∃ l:Space→ℝ,l=fun x=>inner ℝ ((N:ℝ)⁻¹•ξ) x:=⟨_,rfl⟩
  have c:Continuous l:=by rw [hl];/-> ⊢ Continuous fun x => inner ℝ ((↑N)⁻¹ • ξ) x -/ fun_prop
  have e (x):inner ℝ ξ x=N*l x:=by simp only [hl,real_inner_smul_left];/-> ⊢ inner ℝ ξ x = ↑N * ((↑N)⁻¹ * inner ℝ ξ x) -/ field_simp
  have b (x):|l x|≤‖x‖/4:=by
    have:=abs_real_inner_le_norm ξ x;rw [e,abs_mul,abs_of_pos N0] at this;/-> this : ↑N * |l x| ≤ ‖ξ‖ * ‖x‖ -/ nlinarith [norm_nonneg x]
  have this (t:ℕ):∀ n:ℕ,∫ x,(h x:ℂ)*(l x^n*Complex.exp (l x*Complex.I)^t)=0 := by
    induction t with
    --> ⊢ ∀ (n : ℕ), ∫ (x : Space), ↑(h x) * (↑(l x) ^ n * Complex.exp (↑(l x) * Complex.I) ^ 0) = 0
    | zero=>intro n;simp only [pow_zero,mul_one];norm_cast;rw [hl];/-> n : ℕ  ⊢ ∫ (x : Space), h x * (fun x => inner ℝ ((↑N)⁻¹ • ξ) x) x ^ n = 0 -/ simp only [z,Complex.ofReal_zero]
    | succ t ih=>
      --> ih : ∀ (n : ℕ), ∫ (x : Space), ↑(h x) * (↑(l x) ^ n * Complex.exp (↑(l x) * Complex.I) ^ t) = 0
      --> ⊢ ∀ (n : ℕ), ∫ (x : Space), ↑(h x) * (↑(l x) ^ n * Complex.exp (↑(l x) * Complex.I) ^ (t + 1)) = 0
      intro n
      --> n : ℕ
      have M:AEStronglyMeasurable (fun x=>(h x:ℂ)*(l x^n*Complex.exp (l x*Complex.I)^t)) volume:=(Complex.continuous_ofReal.comp_aestronglyMeasurable m).mul (Continuous.aestronglyMeasurable (by fun_prop))
      refine Eq.trans (by congr 1;ext;ring) (ser0 M c ?_ fun k=>Eq.trans (by congr 1;ext;ring) (ih (n+k)))
      --> ⊢ Integrable (fun x => ‖↑(h x) * (↑(l x) ^ n * Complex.exp (↑(l x) * Complex.I) ^ t)‖ * rexp |l x|) volume
      refine (i.norm.const_mul n.factorial).mono' (M.norm.mul (Continuous.aestronglyMeasurable (by fun_prop))) (.of_forall fun x=>?_)
      --> x : Space  ⊢ ‖…‖ ≤ ↑n.factorial * ‖h x * rexp (‖x‖ / 2)‖
      have p:=pow_div_factorial_le_exp _ (abs_nonneg (l x)) n
      --> p : |l x| ^ n / ↑n.factorial ≤ rexp |l x|
      rw [div_le_iff₀ (by positivity)] at p
      --> p : |l x| ^ n ≤ rexp |l x| * ↑n.factorial
      simp
      --> ⊢ |h x| * |l x| ^ n * rexp |l x| ≤ ↑n.factorial * (|h x| * rexp (‖x‖ / 2))
      calc _≤|h x| *(exp |l x| *n.factorial)*exp |l x|:=by gcongr
        _=n.factorial*(|h x| *exp (|l x|+|l x|)):=by rw [exp_add];/-> ⊢ |h x| * (rexp |l x| * ↑n.factorial) * rexp |l x| = ↑n.factorial * (|h x| * (rexp |l x| * rexp |l x|)) -/ ring
        _≤_:=by gcongr;/-> ⊢ |l x| + |l x| ≤ ‖x‖ / 2 -/ linarith [b x]
  simpa [e,mul_assoc,Complex.exp_nat_mul] using this N 0
end Lo

end
noncomputable section
set_option maxHeartbeats 1000000
open MeasureTheory Numerics Finset Real

namespace Lo
section
variable {H:Type} [NormedAddCommGroup H] [InnerProductSpace ℝ H]
lemma spec (Γ:Submodule ℝ (H×H)) (V:ℕ→Submodule ℝ H) (mo:Monotone V) (v0:V 0=⊥)
  (tr:∀ n,V (n+1)≤Submodule.span ℝ {f|∃ m≤n,f∈V (m+1) ∧ ∃ w∈V m,(f,(2*(m+1):ℝ)•f+w)∈Γ})
  (sy:∀ p∈Γ,∀ q∈Γ,inner ℝ p.1 q.2=inner ℝ q.1 p.2) (de:Dense ((⨆ n,V n:Submodule ℝ H):Set H))
  (u:H) (K:ℝ) (o:∀ f∈V 2,inner ℝ u f=0) (hk:∀ p∈Γ,2*inner ℝ u p.2-inner ℝ p.1 p.2≤K):6*inner ℝ u u≤K := by
  let E (n:ℕ):Submodule ℝ H:=V (n+1)⊓Γ.comap (LinearMap.id.prod ((2*(n+1):ℝ)•LinearMap.id))
  have mE (n f):f∈E n↔f∈V (n+1) ∧ (f,(2*(n+1):ℝ)•f)∈Γ:=Iff.rfl
  have A (n):V n≤⨆ i∈range n,E i := by
    induction n using Nat.strong_induction_on with | _ n ih=>
    --> ih : ∀ m < n, V m ≤ ⨆ i ∈ range m, E i
    rcases n with _|n
    --> ih : ∀ m < 0, V m ≤ ⨆ i ∈ range m, E i  ⊢ V 0 ≤ ⨆ i ∈ range 0, E i
    · simp [v0]
    --> ih : ∀ m < n + 1, V m ≤ ⨆ i ∈ range m, E i  ⊢ V (n + 1) ≤ ⨆ i ∈ range (n + 1), E i
    refine (tr n).trans (Submodule.span_le.2 ?_)
    --> ⊢ {f | ∃ m ≤ n, f ∈ V (m + 1) ∧ ∃ w ∈ V m, (f, (2 * (↑m + 1)) • f + w) ∈ Γ} ⊆ ↑(⨆ i ∈ range (n + 1), E i)
    rintro f ⟨m,l,a,w,b,c⟩
    --> f : H;  m : ℕ;  l : m ≤ n;  a : f ∈ V (m + 1);  w : H;  b : w ∈ V m
    --> c : (f, (2 * (↑m + 1)) • f + w) ∈ Γ  ⊢ f ∈ ↑(⨆ i ∈ range (n + 1), E i)
    obtain ⟨e,rfl⟩:=(Submodule.mem_iSup_finset_iff_exists_sum _ _).1 (ih m (by omega) b)
    --> e : (i : ℕ) → ↥(E i);  b : ∑ i ∈ range m, ↑(e i) ∈ V m
    --> c : (f, (2 * (↑m + 1)) • f + ∑ i ∈ range m, ↑(e i)) ∈ Γ
    have le (i) (h:i ≤ m):E i≤⨆ i∈range (n+1),E i:=le_biSup E (mem_range.2 (by omega))
    let z:=∑ i∈range m,(2*((m:ℝ)-i))⁻¹ • (e i).1
    have:f+z∈E m:=by
      refine (mE _ _).2 ⟨add_mem a (sum_mem fun i h=>Submodule.smul_mem _ _ (mo (by have:=mem_range.1 h;omega) (e i).2.1)),?_⟩
      --> ⊢ (f + z, (2 * (↑m + 1)) • (f + z)) ∈ Γ
      convert add_mem c (Γ.sum_mem (t:=range m) fun i _=>Γ.smul_mem (2*(m-i):ℝ)⁻¹ ((mE _ _).1 (e i).2).2) using 1
      --> ⊢ (f + z, (2 * (↑m + 1)) • (f + z)) = (f, (2 * (↑m + 1)) • f + ∑ i ∈ range m, ↑(e i)) + ∑ i ∈ range m, (2 * (↑m - ↑i))⁻¹ • (↑(e i), (2 * (↑i + 1)) • ↑(e i))
      refine Prod.ext (by simp [z,Prod.fst_sum]) ?_
      --> ⊢ (f + z, (2 * (↑m + 1)) • (f + z)).2 = (… + …).2
      simp only [z,Prod.snd_add,Prod.snd_sum,Prod.smul_snd,smul_add,add_assoc,smul_sum,←sum_add_distrib]
      --> ⊢ (2 * (↑m + 1)) • f + ∑ x ∈ range m, (2 * (↑m + 1)) • (2 * (↑m - ↑x))⁻¹ • ↑(e x) = (2 * (↑m + 1)) • f + ∑ x ∈ range m, (↑(e x) + (2 * (↑m - ↑x))⁻¹ • (2 * (↑x + 1)) • ↑(e x))
      congr 1;refine sum_congr rfl fun i h=>?_
      --> i : ℕ;  h : i ∈ range m
      --> ⊢ (2 * (↑m + 1)) • (2 * (↑m - ↑i))⁻¹ • ↑(e i) = ↑(e i) + (2 * (↑m - ↑i))⁻¹ • (2 * (↑i + 1)) • ↑(e i)
      have:(m-i:ℝ)≠0:=sub_ne_zero.2 (mod_cast (mem_range.1 h).ne')
      match_scalars;field_simp;/-> ⊢ ↑m + 1 = ↑m - ↑i + (↑i + 1) -/ ring
    rw [←add_sub_cancel_right f z]
    --> ⊢ f + z - z ∈ ↑(⨆ i ∈ range (n + 1), E i)
    exact Submodule.sub_mem _ (le m le_rfl this) (sum_mem fun i h=>Submodule.smul_mem _ _ (le i (mem_range.1 h).le (e i).2))
  have:12*inner ℝ u u-6*inner ℝ u u≤K:=by
    refine de.induction (P:=fun f=>12*inner ℝ u f-6*inner ℝ f f≤K) (fun f h=>?_) (isClosed_le (by fun_prop) continuous_const) u
    --> f : H;  h : f ∈ ↑(⨆ n, V n)  ⊢ 12 * inner ℝ u f - 6 * inner ℝ f f ≤ K
    obtain ⟨n,h⟩:=(Submodule.mem_iSup_of_directed _ mo.directed_le).1 h
    --> n : ℕ;  h : f ∈ V n
    obtain ⟨e,rfl⟩:=(Submodule.mem_iSup_finset_iff_exists_sum _ _).1 (A n h)
    --> e : (i : ℕ) → ↥(E i);  h✝ : ∑ i ∈ range n, ↑(e i) ∈ ↑(⨆ n, V n);  h : ∑ i ∈ range n, ↑(e i) ∈ V n
    --> ⊢ 12 * inner ℝ u (∑ i ∈ range n, ↑(e i)) - 6 * inner ℝ (∑ i ∈ range n, ↑(e i)) (∑ i ∈ range n, ↑(e i)) ≤ K
    have g (i):=((mE _ _).1 (e i).2).2
    --> g : ∀ (i : ℕ), (↑(e i), (2 * (↑i + 1)) • ↑(e i)) ∈ Γ
    have O (i j) (h:i≠j):inner ℝ (e i:H) (e j)=0:=by
      have:=sy _ (g i) _ (g j);simp only [real_inner_smul_right,real_inner_comm (e i:H)] at this
      --> this : 2 * (↑j + 1) * inner ℝ ↑(e i) ↑(e j) = 2 * (↑i + 1) * inner ℝ ↑(e i) ↑(e j)
      by_contra z;have:=mul_right_cancel₀ z this;simp at this;/-> z : ¬inner ℝ ↑(e i) ↑(e j) = 0;  this : j = i  ⊢ False -/ omega
    have S (a b:ℕ→ℝ):inner ℝ (∑ i∈range n,a i•(e i:H)) (∑ i∈range n,b i•(e i:H))=∑ i∈range n,b i*(a i*inner ℝ (e i:H) (e i)):=by
      rw [inner_sum];refine sum_congr rfl fun i h=>?_
      --> i : ℕ;  h : i ∈ range n
      --> ⊢ inner ℝ (∑ i ∈ range n, a i • ↑(e i)) (b i • ↑(e i)) = b i * (a i * inner ℝ ↑(e i) ↑(e i))
      rw [real_inner_smul_right,sum_inner,sum_eq_single_of_mem i h fun j _ z=>by rw [real_inner_smul_left,O j i z,mul_zero],real_inner_smul_left]
    have:=hk _ (Γ.sum_mem (t:=range n) fun i _=>Γ.smul_mem (if i<2 then 0 else 3/(i+1):ℝ) (g i))
    --> this : 2 * inner ℝ u (∑ i ∈ range n, (if i < 2 then 0 else 3 / (↑i + 1)) • (↑(e i), (2 * (↑i + 1)) • ↑(e i))).2 - inner ℝ (∑ i ∈ range n, (if i < 2 then 0 else 3 / (↑i + 1)) • (↑(e i), (2 * (↑i + 1)) • ↑(e i))).1 (∑ i ∈ range n, (if i < 2 then 0 else 3 / (↑i + 1)) • (↑(e i), (2 * (↑i + 1)) • ↑(e i))).2 ≤ K
    simp only [Prod.fst_sum,Prod.snd_sum,Prod.smul_mk,smul_smul,S] at this
    --> this : 2 * inner ℝ u (∑ x ∈ range n, ((if x < 2 then 0 else 3 / (↑x + 1)) * (2 * (↑x + 1))) • ↑(e x)) - ∑ i ∈ range n, (if i < 2 then 0 else 3 / (↑i + 1)) * (2 * (↑i + 1)) * ((if i < 2 then 0 else 3 / (↑i + 1)) * inner ℝ ↑(e i) ↑(e i)) ≤ K
    have s1:=S (fun _=>1) fun _=>1
    --> s1 : inner ℝ (∑ i ∈ range n, 1 • ↑(e i)) (∑ i ∈ range n, 1 • ↑(e i)) = ∑ i ∈ range n, 1 * (1 * inner ℝ ↑(e i) ↑(e i))
    simp only [one_smul,one_mul] at s1
    --> s1 : inner ℝ (∑ x ∈ range n, ↑(e x)) (∑ x ∈ range n, ↑(e x)) = ∑ x ∈ range n, inner ℝ ↑(e x) ↑(e x)
    refine le_trans ?_ this
    --> ⊢ … ≤ 2 * inner ℝ u (∑ x ∈ range n, ((if x < 2 then 0 else 3 / (↑x + 1)) * (2 * (↑x + 1))) • ↑(e x)) - ∑ i ∈ range n, (if i < 2 then 0 else 3 / (↑i + 1)) * (2 * (↑i + 1)) * ((if i < 2 then 0 else 3 / (↑i + 1)) * inner ℝ ↑(e i) ↑(e i))
    rw [s1];simp only [inner_sum,mul_sum,←sum_sub_distrib,real_inner_smul_right]
    --> ⊢ ∑ x ∈ range n, (12 * inner ℝ u ↑(e x) - 6 * inner ℝ ↑(e x) ↑(e x)) ≤ ∑ x ∈ range n, (2 * ((if x < 2 then 0 else 3 / (↑x + 1)) * (2 * (↑x + 1)) * inner ℝ u ↑(e x)) - (if x < 2 then 0 else 3 / (↑x + 1)) * (2 * (↑x + 1)) * ((if x < 2 then 0 else 3 / (↑x + 1)) * inner ℝ ↑(e x) ↑(e x)))
    refine sum_le_sum fun i _=>?_
    --> i : ℕ;  x✝ : i ∈ range n
    --> ⊢ 12 * inner ℝ u ↑(e i) - 6 * inner ℝ ↑(e i) ↑(e i) ≤ 2 * ((if i < 2 then 0 else 3 / (↑i + 1)) * (2 * (↑i + 1)) * inner ℝ u ↑(e i)) - (if i < 2 then 0 else 3 / (↑i + 1)) * (2 * (↑i + 1)) * ((if i < 2 then 0 else 3 / (↑i + 1)) * inner ℝ ↑(e i) ↑(e i))
    have p:0 ≤ inner ℝ (e i:H) (e i):=real_inner_self_nonneg
    split_ifs with z
    --> z : i < 2
    --> ⊢ … ≤ 2 * (0 * (2 * (↑i + 1)) * inner ℝ u ↑(e i)) - 0 * (2 * (↑i + 1)) * (0 * inner ℝ ↑(e i) ↑(e i))
    · rw [o _ (mo (by omega) (e i).2.1)];/-> ⊢ 12 * 0 - 6 * inner ℝ ↑(e i) ↑(e i) ≤ 2 * (0 * (2 * (↑i + 1)) * 0) - … -/ linarith only [p]
    --> z : ¬i < 2
    --> ⊢ … ≤ 2 * (3 / (↑i + 1) * (2 * (↑i + 1)) * inner ℝ u ↑(e i)) - 3 / (↑i + 1) * (2 * (↑i + 1)) * (3 / (↑i + 1) * inner ℝ ↑(e i) ↑(e i))
    rw [show (3/(i+1)*(2*(i+1)):ℝ)=6 by field_simp;/-> ⊢ 3 * 2 = 6 -/ ring]
    --> ⊢ … ≤ 2 * (6 * inner ℝ u ↑(e i)) - 6 * …
    have:(3/(i+1):ℝ)≤1:=div_le_one_of_le₀ (by norm_cast;omega) (by positivity)
    nlinarith only [p,this]
  linarith
end
lemma bie {f:Space→ℝ} (c:Continuous f) (C:ℝ) (h:∀ x,|f x|≤C*exp (-(‖x‖/2))):BI f := by
  have C0:0≤C:=by simpa using (abs_nonneg _).trans (h 0)
  have:Integrable fun x:Space=>exp (-(‖x‖/2)):=by
    rw [integrable_fun_norm_addHaar volume (f:=fun r=>exp (-(r/2)))]
    --> ⊢ IntegrableOn (fun y => y ^ (Module.finrank ℝ Space - 1) • rexp (-(y / 2))) (Set.Ioi 0) volume
    refine (integrableOn_rpow_mul_exp_neg_mul_rpow (s:=2) (p:=1) (b:=1/2) (by norm_num) (by norm_num) (by norm_num)).congr_fun (fun x _=>?_) measurableSet_Ioi
    --> x : ℝ;  x✝ : x ∈ Set.Ioi 0
    --> ⊢ (fun x => x ^ 2 * rexp (-(1 / 2) * x ^ 1)) x = x ^ (Module.finrank ℝ Space - 1) • rexp (-(x / 2))
    simp [div_eq_inv_mul]
  exact ⟨(this.const_mul C).mono' c.aestronglyMeasurable (.of_forall h),C,fun x=>(h x).trans (mul_le_of_le_one_right C0 (by simp;/-> x : Space  ⊢ 0 ≤ ‖x‖ / 2 -/ positivity))⟩
def ph (ξ:Space) (j n:ℕ) (x:Space):ℝ:=‖x‖^j*inner ℝ ξ x^n*exp (-‖x‖)
lemma bph (ξ j n):BI (ph ξ j n) := by
  refine bie (by unfold ph;fun_prop) (‖ξ‖^n*2^(j+n)*(j+n).factorial) fun x=>?_
  --> x : Space  ⊢ |ph ξ j n x| ≤ ‖ξ‖ ^ n * 2 ^ (j + n) * ↑(j + n).factorial * rexp (-(‖x‖ / 2))
  have p:=pow_div_factorial_le_exp (‖x‖/2) (by positivity) (j+n)
  --> p : (‖x‖ / 2) ^ (j + n) / ↑(j + n).factorial ≤ rexp (‖x‖ / 2)
  rw [div_le_iff₀ (by positivity)] at p
  --> p : (‖x‖ / 2) ^ (j + n) ≤ rexp (‖x‖ / 2) * ↑(j + n).factorial
  simp only [ph,abs_mul,abs_pow,abs_norm,abs_exp]
  --> ⊢ ‖x‖ ^ j * |inner ℝ ξ x| ^ n * rexp (-‖x‖) ≤ ‖ξ‖ ^ n * 2 ^ (j + n) * ↑(j + n).factorial * rexp (-(‖x‖ / 2))
  calc _≤‖x‖^j*(‖ξ‖*‖x‖)^n*exp (-‖x‖):=by gcongr;/-> ⊢ |inner ℝ ξ x| ≤ ‖ξ‖ * ‖x‖ -/ exact abs_real_inner_le_norm _ _
    _=‖ξ‖^n*2^(j+n)*(‖x‖/2)^(j+n)*exp (-‖x‖):=by rw [div_pow];field_simp;/-> ⊢ ‖x‖ ^ j * (‖ξ‖ * ‖x‖) ^ n = ‖ξ‖ ^ n * ‖x‖ ^ (j + n) -/ ring
    _≤‖ξ‖^n*2^(j+n)*(exp (‖x‖/2)*(j+n).factorial)*exp (-‖x‖):=by gcongr
    _=_:=by rw [show -(‖x‖/2)=‖x‖/2+-‖x‖ by ring,exp_add];/-> ⊢ … = … * (rexp (‖x‖ / 2) * rexp (-‖x‖)) -/ ring
def dph (ξ:Space) (j n:ℕ) (k:Fin 3) (x:Space):ℝ:=ww k x*(j*ph ξ (j-1) n x-ph ξ j n x)+n*ξ k*ph ξ j (n-1) x
lemma wph (ξ j n):W1 (ph ξ j n) (dph ξ j n) := by
  refine ⟨bph _ _ _,fun k=>((((bph _ _ _).cm _).sub (bph _ _ _)).bm (bw k)).add ((bph _ _ _).cm _),fun k x h=>?_⟩
  --> k : Fin 3;  x : Space;  h : x ≠ 0  ⊢ HasDerivAt (fun t => ph ξ j n (x + t • ek k)) (dph ξ j n k x) 0
  have a:=odn (k:=k) x h
  --> a : HasDerivAt (fun t => (fun x => ‖x‖) (x + t • ek k)) (ww k x) 0
  refine (((a.fun_pow j).fun_mul ((LD.lin (v:=ek k) (innerSL ℝ ξ) x).fun_pow n)).fun_mul a.fun_neg.exp).congr_deriv ?_
  simp [dph,ph,ek,EuclideanSpace.inner_single_right];/-> ⊢ (↑j * ‖x‖ ^ (j - 1) * ww k x * inner ℝ ξ x ^ n + ‖x‖ ^ j * (↑n * inner ℝ ξ x ^ (n - 1) * ξ.ofLp k)) * rexp (-‖x‖) + -(‖x‖ ^ j * inner ℝ ξ x ^ n * (rexp (-‖x‖) * ww k x)) = ww k x * (↑j * (‖x‖ ^ (j - 1) * inner ℝ ξ x ^ n * rexp (-‖x‖)) - ‖x‖ ^ j * inner ℝ ξ x ^ n * rexp (-‖x‖)) + ↑n * ξ.ofLp k * (‖x‖ ^ j * inner ℝ ξ x ^ (n - 1) * rexp (-‖x‖)) -/ ring
def NS:Submodule ℝ (Space→ℝ) where
  carrier:={f|BI f}
  add_mem':=BI.add
  zero_mem':=gbi GD.zero
  smul_mem' c _ h:=BI.cm h c
def Ph (ξ:Space) (j n:ℕ):NS:=⟨ph ξ j n,bph ξ j n⟩
def Lw (ξ:Space) (j n:ℕ):NS:=(-j*(j+1+2*n):ℝ)•Ph ξ (j-1) n+(-n*(n-1)*‖ξ‖^2:ℝ)•Ph ξ (j+1) (n-2)
def Rel (f g:Space→ℝ):Prop:=∃ e,W1 f e ∧ ∀ u d,W1 u d→∫ x,(∑ k,d k x*e k x)+u x*f x=∫ x,u x*g x/‖x‖
lemma W1.i {u d f e} (h:W1 u d) (w:W1 f e):Integrable fun x=>(∑ k,d k x*e k x)+u x*f x:=(integrable_finset_sum _ fun k _=>((h.b k).mul (w.b k)).1).add (h.a.mul w.a).1
lemma rph (ξ j n):Rel (ph ξ j n) ((2*((j+n:ℕ)+1):ℝ)•Ph ξ j n+Lw ξ j n).1 := by
  refine ⟨_,wph ξ j n,fun u d h=>?_⟩
  --> u : Space → ℝ;  d : Fin 3 → Space → ℝ;  h : W1 u d
  --> ⊢ ∫ (x : Space), ∑ k, d k x * dph ξ j n k x + u x * ph ξ j n x = ∫ (x : Space), u x * … x / ‖x‖
  have w:=wph ξ
  --> w : ∀ (j n : ℕ), W1 (ph ξ j n) (dph ξ j n)
  let a (x):=j*ph ξ (j-1) n x-ph ξ j n x
  have A:BI a:=((bph _ _ _).cm _).sub (bph _ _ _)
  let g (k x):=d k x*dph ξ j n k x+u x*(ww k x*(j*dph ξ (j-1) n k x-dph ξ j n k x)+n*ξ k*dph ξ j (n-1) k x)+u x*(a x-ww k x*(ww k x*a x))/‖x‖
  have I (k):Integrable (g k):=(((h.b k).mul ((w _ _).b k)).add (h.a.mul ((((((w _ _).b k).cm _).sub ((w _ _).b k)).bm (bw k)).add (((w _ _).b k).cm _)))).1.add (h.a.mul (A.sub ((A.bm (bw k)).bm (bw k)))).dv
  have Z (k):∫ x,g k x=0:=by
    have p:OD k a fun x=>j*dph ξ (j-1) n k x-dph ξ j n k x:=fun x z=>(((w _ _).c k x z).const_mul _).sub ((w _ _).c k x z)
    have q:OD k (dph ξ j n k) _:=fun x z=>(odw.mul p x z).add (((w j (n-1)).c k x z).const_mul (n*ξ k))
    --> q : OD k (dph ξ j n k) fun x => (fun x => (1 - ww k x ^ 2) / ‖x‖ * a x + ww k x * (↑j * dph ξ (j - 1) n k x - dph ξ j n k x)) x + ↑n * ξ.ofLp k * dph ξ j (n - 1) k x
    exact OD.int (((h.c k).mul q).cg fun x _=>by simp only [g];ring) (h.a.mul ((w _ _).b k)).1 (I k)
  have Y:∫ x,∑ k,g k x=0:=by simp [integral_finset_sum _ fun k _=>I k,Z]
  rw [←sub_zero (integral _ _),←Y,←integral_sub (h.i (w _ _)) (integrable_finset_sum _ fun k _=>I k)]
  --> ⊢ ∫ (a : Space), ∑ k, d k a * dph ξ j n k a + u a * ph ξ j n a - ∑ i, g i a = …
  refine integral_congr_ae (ae0.mono fun x z=>?_)
  --> x : Space;  z : ‖x‖ ≠ 0  ⊢ (fun a => …) x = (fun x => …) x
  have s2:ww 0 x*ξ 0+ww 1 x*ξ 1+ww 2 x*ξ 2=inner ℝ ξ x/‖x‖:=by simp [ww,PiLp.inner_apply,Fin.sum_univ_three];/-> ⊢ x.ofLp 0 / ‖x‖ * ξ.ofLp 0 + x.ofLp 1 / ‖x‖ * ξ.ofLp 1 + x.ofLp 2 / ‖x‖ * ξ.ofLp 2 = (x.ofLp 0 * ξ.ofLp 0 + x.ofLp 1 * ξ.ofLp 1 + x.ofLp 2 * ξ.ofLp 2) / ‖x‖ -/ ring
  let b:=j*((j-1:ℕ)*ph ξ (j-1-1) n x-ph ξ (j-1) n x)-a x
  let c:=2*n*(j*ph ξ (j-1) (n-1) x-ph ξ j (n-1) x)
  let e:=n*(n-1:ℕ)*ph ξ j (n-1-1) x
  have:∑ k,g k x=∑ k,d k x*dph ξ j n k x+u x*(b+c*(inner ℝ ξ x/‖x‖)+e*‖ξ‖^2+2*a x/‖x‖):=by
    linear_combination (norm:=skip) u x*(b-a x/‖x‖)*sw z+u x*c*s2-u x*e*nsq ξ
    --> ⊢ ∑ k, g k x + (u x * (b - a x / ‖x‖) * 1 + u x * c * (inner ℝ ξ x / ‖x‖) + u x * e * ‖ξ‖ ^ 2) - (… + (u x * (b - a x / ‖x‖) * (ww 0 x ^ 2 + ww 1 x ^ 2 + ww 2 x ^ 2) + u x * c * (ww 0 x * ξ.ofLp 0 + ww 1 x * ξ.ofLp 1 + ww 2 x * ξ.ofLp 2) + u x * e * (ξ.ofLp 0 ^ 2 + ξ.ofLp 1 ^ 2 + ξ.ofLp 2 ^ 2))) = 0
    simp only [g,Fin.sum_univ_three,dph,a,b,c,e];ring
  simp only [this,a,b,c,e,Lw,Ph,Submodule.coe_add,Submodule.coe_smul,Pi.add_apply,Pi.smul_apply,smul_eq_mul,ph]
  clear * - z
  generalize ‖x‖=r at *
  --> r : ℝ;  z : r ≠ 0  ⊢ (long)
  rcases j with _|_|j <;> rcases n with _|_|n <;> simp only [Nat.add_sub_cancel,Nat.zero_sub,show ∀ n,n+1+1-2=n from fun _=>rfl] <;> push_cast <;> field_simp <;> ring
lemma ml (f:NS):MemLp (fun x=>f.1 x/√‖x‖) 2 volume:=
  (memLp_two_iff_integrable_sq (f.2.1.1.aemeasurable.div (by fun_prop)).aestronglyMeasurable).2 ((BI.mul f.2 f.2).dv.cg fun x=>by simp [div_pow,←sq])
def TT:NS→ₗ[ℝ]Lp ℝ 2 (volume:Measure Space) where
  toFun f:=(ml f).toLp
  map_add' f g:=by rw [←MemLp.toLp_add];exact MemLp.toLp_congr _ _ (.of_forall fun x=>add_div _ _ _)
  map_smul' c f:=by rw [←MemLp.toLp_const_smul];exact MemLp.toLp_congr _ _ (.of_forall fun x=>mul_div_assoc _ _ _)
lemma tae (f:NS):TT f=ᵐ[volume] fun x=>f.1 x/√‖x‖:=(ml f).coeFn_toLp
lemma tin (f g:NS):inner ℝ (TT f) (TT g)=∫ x,f.1 x*g.1 x/‖x‖ := by
  rw [L2.inner_def];apply integral_congr_ae;filter_upwards [tae f,tae g] with x a b
  --> x : Space;  a : ↑↑(TT f) x = ↑f x / √‖x‖;  b : ↑↑(TT g) x = ↑g x / √‖x‖
  --> ⊢ inner ℝ (↑↑(TT f) x) (↑↑(TT g) x) = ↑f x * ↑g x / ‖x‖
  simp [a,b,div_mul_div_comm,mul_comm]
def Ga:Submodule ℝ (NS×NS) where
  carrier:={p|Rel p.1.1 p.2.1}
  zero_mem':=⟨0,⟨gbi GD.zero,fun _=>gbi GD.zero,fun k x _=>hasDerivAt_const _ _⟩,by simp⟩
  add_mem':=by
    --> ⊢ ∀ {a b : ↥NS × ↥NS}, a ∈ {p | Rel ↑p.1 ↑p.2} → b ∈ {p | Rel ↑p.1 ↑p.2} → a + b ∈ {p | Rel ↑p.1 ↑p.2}
    rintro p q ⟨e,a,b⟩ ⟨f,c,g⟩
    --> p q : ↥NS × ↥NS;  e : Fin 3 → Space → ℝ;  a : W1 (↑p.1) e
    --> b : ∀ (u : Space → ℝ) (d : Fin 3 → Space → ℝ), W1 u d → ∫ (x : Space), ∑ k, d k x * e k x + u x * ↑p.1 x = ∫ (x : Space), u x * ↑p.2 x / ‖x‖
    --> f : Fin 3 → Space → ℝ;  c : W1 (↑q.1) f
    --> g : ∀ (u : Space → ℝ) (d : Fin 3 → Space → ℝ), W1 u d → ∫ (x : Space), ∑ k, d k x * f k x + u x * ↑q.1 x = ∫ (x : Space), u x * ↑q.2 x / ‖x‖
    --> ⊢ p + q ∈ {p | Rel ↑p.1 ↑p.2}
    refine ⟨e+f,⟨a.a.add c.a,fun k=>(a.b k).add (c.b k),fun k x z=>(a.c k x z).add (c.c k x z)⟩,fun u d h=>?_⟩
    --> u : Space → ℝ;  d : Fin 3 → Space → ℝ;  h : W1 u d
    --> ⊢ ∫ (x : Space), ∑ k, d k x * (e + f) k x + u x * ↑(p + q).1 x = ∫ (x : Space), u x * ↑(p + q).2 x / ‖x‖
    have:=congrArg₂ (·+·) (b u d h) (g u d h)
    --> this : (∫ (x : Space), ∑ k, d k x * e k x + u x * ↑p.1 x) + ∫ (x : Space), ∑ k, d k x * f k x + u x * ↑q.1 x = (∫ (x : Space), u x * ↑p.2 x / ‖x‖) + ∫ (x : Space), u x * ↑q.2 x / ‖x‖
    rw [←integral_add (h.i a) (h.i c),←integral_add (h.a.mul p.2.2).dv (h.a.mul q.2.2).dv] at this
    --> this : ∫ (a : Space), ∑ k, d k a * e k a + u a * ↑p.1 a + (∑ k, d k a * f k a + u a * ↑q.1 a) = ∫ (a : Space), u a * ↑p.2 a / ‖a‖ + u a * ↑q.2 a / ‖a‖
    refine (icg fun x=>?_).trans (this.trans (icg fun x=>?_)) <;> simp [Fin.sum_univ_three] <;> ring
  smul_mem':=by
    --> ⊢ ∀ (c : ℝ) {x : ↥NS × ↥NS}, x ∈ {p | Rel ↑p.1 ↑p.2} → c • x ∈ {p | Rel ↑p.1 ↑p.2}
    rintro c p ⟨e,a,b⟩
    --> c : ℝ;  p : ↥NS × ↥NS;  e : Fin 3 → Space → ℝ;  a : W1 (↑p.1) e
    --> b : ∀ (u : Space → ℝ) (d : Fin 3 → Space → ℝ), W1 u d → ∫ (x : Space), ∑ k, d k x * e k x + u x * ↑p.1 x = ∫ (x : Space), u x * ↑p.2 x / ‖x‖
    --> ⊢ c • p ∈ {p | Rel ↑p.1 ↑p.2}
    refine ⟨c•e,⟨a.a.cm c,fun k=>(a.b k).cm c,fun k x z=>(a.c k x z).const_mul c⟩,fun u d h=>?_⟩
    --> u : Space → ℝ;  d : Fin 3 → Space → ℝ;  h : W1 u d
    --> ⊢ ∫ (x : Space), ∑ k, d k x * (c • e) k x + u x * ↑(c • p).1 x = ∫ (x : Space), u x * ↑(c • p).2 x / ‖x‖
    have:=congrArg (c*·) (b u d h)
    --> this : c * ∫ (x : Space), ∑ k, d k x * e k x + u x * ↑p.1 x = c * ∫ (x : Space), u x * ↑p.2 x / ‖x‖
    simp only [←integral_const_mul] at this
    --> this : ∫ (a : Space), c * (∑ k, d k a * e k a + u a * ↑p.1 a) = ∫ (a : Space), c * (u a * ↑p.2 a / ‖a‖)
    refine (icg fun x=>?_).trans (this.trans (icg fun x=>?_)) <;> simp [Fin.sum_univ_three] <;> ring
def five:Fin 5→NS:=![Ph 0 0 0,Ph 0 1 0,Ph (ek 0) 0 1,Ph (ek 1) 0 1,Ph (ek 2) 0 1]
lemma hyd {u d} (h:W1 u d) (o:∀ i,∫ x,u x*(five i).1 x/‖x‖=0):6*∫ x,u x*u x/‖x‖≤∫ x,(∑ k,d k x*d k x)+u x*u x := by
  let V (N:ℕ):=Submodule.span ℝ {f|∃ ξ j n,j+n<N ∧ f=TT (Ph ξ j n)}
  have mV (ξ j n N) (h:j+n<N):TT (Ph ξ j n)∈V N:=Submodule.subset_span ⟨ξ,j,n,h,rfl⟩
  let U:NS:=⟨u,h.a⟩
  rw [←tin U U]
  --> ⊢ 6 * inner ℝ (TT U) (TT U) ≤ ∫ (x : Space), ∑ k, d k x * d k x + u x * u x
  refine spec (Ga.map (TT.prodMap TT)) V (fun a b l=>Submodule.span_mono fun f ⟨ξ,j,n,p,q⟩=>⟨ξ,j,n,by omega,q⟩) (by simp [V]) (fun N=>Submodule.span_mono ?_) ?_ ?_ _ _ ?_ ?_
  --> N : ℕ
  --> ⊢ {f | ∃ ξ j n, j + n < N + 1 ∧ f = TT (Ph ξ j n)} ⊆ {f | ∃ m ≤ N, f ∈ V (m + 1) ∧ ∃ w ∈ V m, (f, (2 * (↑m + 1)) • f + w) ∈ Submodule.map (TT.prodMap TT) Ga}
  · rintro _ ⟨ξ,j,n,l,rfl⟩
    --> ξ : Space;  j n : ℕ;  l : j + n < N + 1  ⊢ TT (Ph ξ j n) ∈ …
    refine ⟨j+n,by omega,mV _ _ _ _ (by omega),TT (Lw ξ j n),?_,(Ph ξ j n,_),rph ξ j n,by simp only [LinearMap.prodMap_apply,map_add,map_smul]⟩
    --> ⊢ TT (Lw ξ j n) ∈ V (j + n)
    simp only [Lw,map_add,map_smul];apply add_mem
    --> ⊢ (-↑j * (↑j + 1 + 2 * ↑n)) • TT (Ph ξ (j - 1) n) ∈ V (j + n)
    · rcases j with _|j;simp;/-> l : j + 1 + n < N + 1  ⊢ (-↑(j + 1) * (↑(j + 1) + 1 + 2 * ↑n)) • TT (Ph ξ (j + 1 - 1) n) ∈ V (j + 1 + n) -/ exact Submodule.smul_mem _ _ (mV _ _ _ _ (by omega))
    --> ⊢ (-↑n * (↑n - 1) * ‖ξ‖ ^ 2) • TT (Ph ξ (j + 1) (n - 2)) ∈ V (j + n)
    · rcases n with _|_|n;simp;simp;/-> l : j + (n + 1 + 1) < N + 1  ⊢ (-↑(n + 1 + 1) * (↑(n + 1 + 1) - 1) * ‖ξ‖ ^ 2) • TT (Ph ξ (j + 1) (n + 1 + 1 - 2)) ∈ V (j + (n + 1 + 1)) -/ exact Submodule.smul_mem _ _ (mV _ _ _ _ (by omega))
  --> ⊢ ∀ p ∈ Submodule.map (TT.prodMap TT) Ga, ∀ q ∈ Submodule.map (TT.prodMap TT) Ga, inner ℝ p.1 q.2 = inner ℝ q.1 p.2
  · rintro _ ⟨p,⟨e,a,b⟩,rfl⟩ _ ⟨q,⟨f,c,g⟩,rfl⟩
    --> p : ↥NS × ↥NS;  e : Fin 3 → Space → ℝ;  a : W1 (↑p.1) e
    --> b : ∀ (u : Space → ℝ) (d : Fin 3 → Space → ℝ), W1 u d → ∫ (x : Space), ∑ k, d k x * e k x + u x * ↑p.1 x = ∫ (x : Space), u x * ↑p.2 x / ‖x‖
    --> q : ↥NS × ↥NS;  f : Fin 3 → Space → ℝ;  c : W1 (↑q.1) f
    --> g : ∀ (u : Space → ℝ) (d : Fin 3 → Space → ℝ), W1 u d → ∫ (x : Space), ∑ k, d k x * f k x + u x * ↑q.1 x = ∫ (x : Space), u x * ↑q.2 x / ‖x‖
    --> ⊢ inner ℝ ((TT.prodMap TT) p).1 ((TT.prodMap TT) q).2 = inner ℝ ((TT.prodMap TT) q).1 ((TT.prodMap TT) p).2
    simp only [LinearMap.prodMap_apply,tin];rw [←b _ _ c,←g _ _ a];/-> ⊢ ∫ (x : Space), ∑ k, e k x * f k x + ↑p.1 x * ↑q.1 x = ∫ (x : Space), ∑ k, f k x * e k x + ↑q.1 x * ↑p.1 x -/ simp only [mul_comm]
  --> ⊢ Dense ↑(⨆ n, V n)
  · rw [Submodule.dense_iff_topologicalClosure_eq_top,Submodule.topologicalClosure_eq_top_iff,Submodule.eq_bot_iff]
    --> ⊢ ∀ x ∈ (⨆ n, V n)ᗮ, x = 0
    intro w hw
    --> w : ↥(Lp ℝ 2 volume);  hw : w ∈ (⨆ n, V n)ᗮ  ⊢ w = 0
    have:=mom0 (h:=fun x=>w x*(exp (-‖x‖)/√‖x‖)) ((Lp.aestronglyMeasurable w).mul (Measurable.aestronglyMeasurable (by fun_prop))) (((Lp.memLp w).integrable_mul (ml ⟨fun x=>exp (-(‖x‖/2)),bie (by fun_prop) 1 (by simp)⟩)).cg fun x=>by
      --> x : Space
      --> ⊢ (↑↑w * fun x => ↑⟨fun x => rexp (-(‖x‖ / 2)), ⋯⟩ x / √‖x‖) x = ↑↑w x * (rexp (-‖x‖) / √‖x‖) * rexp (‖x‖ / 2)
      simp only [Pi.mul_apply];rw [show -(‖x‖/2)=‖x‖/2+-‖x‖ by ring,exp_add];ring) fun ξ n=>by
      --> ξ : Space;  n : ℕ  ⊢ ∫ (x : Space), ↑↑w x * (rexp (-‖x‖) / √‖x‖) * inner ℝ ξ x ^ n = 0
      rw [←hw _ (Submodule.mem_iSup_of_mem (n+1) (mV ξ 0 n _ (by omega))),L2.inner_def]
      --> ⊢ … = ∫ (a : Space), inner ℝ (↑↑(TT (Ph ξ 0 n)) a) (↑↑w a)
      refine integral_congr_ae ((tae (Ph ξ 0 n)).mono fun x e=>?_)
      --> x : Space;  e : ↑↑(TT (Ph ξ 0 n)) x = (fun x => ↑(Ph ξ 0 n) x / √‖x‖) x
      --> ⊢ (fun x => …) x = (fun a => …) x
      simp only [e];simp [Ph,ph];/-> ⊢ ↑↑w x * (rexp (-‖x‖) / √‖x‖) * inner ℝ ξ x ^ n = ↑↑w x * (inner ℝ ξ x ^ n * rexp (-‖x‖) / √‖x‖) -/ ring
    --> this : ∀ᵐ (x : Space), ↑↑w x * (rexp (-‖x‖) / √‖x‖) = 0
    rw [Lp.eq_zero_iff_ae_eq_zero];filter_upwards [this,ae0] with x a b
    --> x : Space;  a : ↑↑w x * (rexp (-‖x‖) / √‖x‖) = 0;  b : ‖x‖ ≠ 0  ⊢ ↑↑w x = 0 x
    exact (mul_eq_zero.1 a).resolve_right (by positivity)
  --> ⊢ ∀ f ∈ V 2, inner ℝ (TT U) f = 0
  · have O (i):inner ℝ (TT U) (TT (five i))=0:=(tin _ _).trans (o i)
    suffices V 2≤LinearMap.ker (innerₗ _ (TT U)) from fun f h=>this h
    --> ⊢ V 2 ≤ ((innerₗ ↥(Lp ℝ 2 volume)) (TT U)).ker
    apply Submodule.span_le.2;rintro _ ⟨ξ,j,n,l,rfl⟩
    --> ξ : Space;  j n : ℕ;  l : j + n < 2  ⊢ TT (Ph ξ j n) ∈ ↑((innerₗ ↥(Lp ℝ 2 volume)) (TT U)).ker
    change inner ℝ (TT U) _=0
    --> ⊢ inner ℝ (TT U) (TT (Ph ξ j n)) = 0
    have e (j):Ph ξ j 0=Ph 0 j 0:=by ext x;/-> x : Space  ⊢ ↑(Ph ξ j 0) x = ↑(Ph 0 j 0) x -/ simp [Ph,ph]
    obtain ⟨rfl,rfl⟩|⟨rfl,rfl⟩|⟨rfl,rfl⟩:j=0∧n=0 ∨ j=1∧n=0 ∨ j=0∧n=1:=by omega
    --> ⊢ inner ℝ (TT U) (TT (Ph ξ 0 0)) = 0
    · rw [e];/-> ⊢ inner ℝ (TT U) (TT (Ph 0 0 0)) = 0 -/ exact O 0
    --> ⊢ inner ℝ (TT U) (TT (Ph ξ 1 0)) = 0
    · rw [e];/-> ⊢ inner ℝ (TT U) (TT (Ph 0 1 0)) = 0 -/ exact O 1
    --> ⊢ inner ℝ (TT U) (TT (Ph ξ 0 1)) = 0
    have:Ph ξ 0 1=ξ 0•five 2+ξ 1•five 3+ξ 2•five 4:=by ext x;simp [five,Ph,ph,ek,PiLp.inner_apply,Fin.sum_univ_three];/-> x : Space  ⊢ (x.ofLp 0 * ξ.ofLp 0 + x.ofLp 1 * ξ.ofLp 1 + x.ofLp 2 * ξ.ofLp 2) * rexp (-‖x‖) = ξ.ofLp 0 * (x.ofLp 0 * rexp (-‖x‖)) + ξ.ofLp 1 * (x.ofLp 1 * rexp (-‖x‖)) + ξ.ofLp 2 * (x.ofLp 2 * rexp (-‖x‖)) -/ ring
    simp only [this,map_add,map_smul,inner_add_right,real_inner_smul_right,O];/-> ⊢ ξ.ofLp 0 * 0 + ξ.ofLp 1 * 0 + ξ.ofLp 2 * 0 = 0 -/ simp
  --> ⊢ ∀ p ∈ Submodule.map (TT.prodMap TT) Ga, 2 * inner ℝ (TT U) p.2 - inner ℝ p.1 p.2 ≤ …
  · rintro _ ⟨p,⟨e,a,b⟩,rfl⟩
    --> p : ↥NS × ↥NS;  e : Fin 3 → Space → ℝ;  a : W1 (↑p.1) e
    --> b : ∀ (u : Space → ℝ) (d : Fin 3 → Space → ℝ), W1 u d → ∫ (x : Space), ∑ k, d k x * e k x + u x * ↑p.1 x = ∫ (x : Space), u x * ↑p.2 x / ‖x‖
    --> ⊢ 2 * inner ℝ (TT U) ((TT.prodMap TT) p).2 - inner ℝ ((TT.prodMap TT) p).1 ((TT.prodMap TT) p).2 ≤ …
    simp only [LinearMap.prodMap_apply,tin];rw [←b _ _ a,←b _ _ h,←integral_const_mul,←integral_sub ((h.i a).const_mul 2) (a.i a)]
    --> ⊢ ∫ (a : Space), 2 * (∑ k, d k a * e k a + u a * ↑p.1 a) - (∑ k, e k a * e k a + ↑p.1 a * ↑p.1 a) ≤ …
    refine integral_mono (((h.i a).const_mul 2).sub (a.i a)) (h.i h) fun x=>?_
    --> x : Space
    --> ⊢ 2 * (∑ k, d k x * e k x + u x * ↑p.1 x) - (∑ k, e k x * e k x + ↑p.1 x * ↑p.1 x) ≤ ∑ k, d k x * d k x + u x * u x
    have:0≤∑ k,(d k x-e k x)^2+(u x-p.1.1 x)^2:=by positivity
    simp only [Fin.sum_univ_three] at this ⊢;/-> this : 0 ≤ (d 0 x - e 0 x) ^ 2 + (d 1 x - e 1 x) ^ 2 + (d 2 x - e 2 x) ^ 2 + (u x - ↑p.1 x) ^ 2  ⊢ 2 * (d 0 x * e 0 x + d 1 x * e 1 x + d 2 x * e 2 x + u x * ↑p.1 x) - (e 0 x * e 0 x + e 1 x * e 1 x + e 2 x * e 2 x + ↑p.1 x * ↑p.1 x) ≤ d 0 x * d 0 x + d 1 x * d 1 x + d 2 x * d 2 x + u x * u x -/ linarith
end Lo

end
noncomputable section
set_option maxHeartbeats 1000000
open MeasureTheory Numerics Finset Real

namespace Lo
def gx (a b:ℝ) (k:ℕ) (x:ℝ):ℝ:=x^k*exp (-a*x^2+2*b*x)
lemma ggx {a} (h:0<a) (b k):GD (gx a b k) := by
  have:GD fun x:ℝ=>exp (-a*x^2):=⟨by fun_prop,1,a,zero_le_one,h,fun x=>by simp⟩
  exact ((this.pm (PG.elin ((2*b)•ContinuousLinearMap.id ℝ ℝ))).pm ((PG.lin (.id ℝ ℝ)).pow k)).cg fun x=>by simp only [gx,exp_add,ContinuousLinearMap.smul_apply,ContinuousLinearMap.id_apply,smul_eq_mul];/-> x : ℝ  ⊢ x ^ k * (rexp (2 * b * x) * rexp (-a * x ^ 2)) = x ^ k * (rexp (-a * x ^ 2) * rexp (2 * b * x)) -/ ring
lemma gxr {a} (h:0<a) (b k):∫ x,gx a b (k+1) x=b/a*(∫ x,gx a b k x)+k*(1/(2*a))*∫ x,gx a b (k-1) x := by
  have I (k) (c:ℝ):Integrable fun x=>c*gx a b k x:=((ggx h b k).cm c).int
  have:=integral_eq_zero_of_hasDerivAt_of_integrable (f:=gx a b k) (fun x=>((hasDerivAt_pow k x).fun_mul (((hasDerivAt_pow 2 x).const_mul (-a)).fun_add ((hasDerivAt_id' x).const_mul (2*b))).exp).congr_deriv (by simp [gx];ring)) (((I (k+1) (-2*a)).fun_add (I k (2*b))).fun_add (I (k-1) k)) (ggx h b k).int
  --> this : ∫ (x : ℝ), -2 * a * gx a b (k + 1) x + 2 * b * gx a b k x + ↑k * gx a b (k - 1) x = 0
  rw [integral_add ((I _ _).fun_add (I _ _)) (I _ _),integral_add (I _ _) (I _ _)] at this
  --> this : ((∫ (a_1 : ℝ), -2 * a * gx a b (k + 1) a_1) + ∫ (a_1 : ℝ), 2 * b * gx a b k a_1) + ∫ (a_1 : ℝ), ↑k * gx a b (k - 1) a_1 = 0
  simp only [integral_const_mul] at this
  --> this : ((-2 * a * ∫ (a_1 : ℝ), gx a b (k + 1) a_1) + 2 * b * ∫ (a_1 : ℝ), gx a b k a_1) + ↑k * ∫ (a_1 : ℝ), gx a b (k - 1) a_1 = 0
  field_simp;/-> ⊢ (∫ (x : ℝ), gx a b (k + 1) x) * a * 2 = (b * ∫ (x : ℝ), gx a b k x) * 2 + ↑k * ∫ (x : ℝ), gx a b (k - 1) x -/ linarith
lemma imom {a} (h:0<a) (b k):∫ x,gx a b k x=mom k a b := by
  have z:∫ x,gx a b 0 x=√(π/a)*exp (b*b/a) := by
    rw [←integral_gaussian,←integral_mul_const,←integral_add_right_eq_self _ (b/a)]
    --> ⊢ ∫ (x : ℝ), gx a b 0 (x + b / a) ∂volume = ∫ (a_1 : ℝ), rexp (-a * a_1 ^ 2) * rexp (b * b / a)
    refine icg fun x=>?_
    --> x : ℝ  ⊢ gx a b 0 (x + b / a) = rexp (-a * x ^ 2) * rexp (b * b / a)
    rw [gx,pow_zero,one_mul,←exp_add];congr 1;field_simp;/-> ⊢ (a * x + b) * (-(a * x + b) + b * 2) = -(a ^ 2 * x ^ 2) + b ^ 2 -/ ring
  have this (k):∀ n x y c,∫ x,gx a b n x=c*x→∫ x,gx a b (n+1) x=c*y→∫ x,gx a b (n+k) x=c*hm k n x y (b/a) (1/(2*a)) := by
    induction k with
    --> ⊢ ∀ (n : ℕ) (x y c : ℝ), ∫ (x : ℝ), gx a b n x = c * x → ∫ (x : ℝ), gx a b (n + 1) x = c * y → ∫ (x : ℝ), gx a b (n + 0) x = c * hm 0 n x y (b / a) (1 / (2 * a))
    | zero=>intro n x y c p q;rw [hm];/-> n : ℕ;  x y c : ℝ;  p : ∫ (x : ℝ), gx a b n x = c * x;  q : ∫ (x : ℝ), gx a b (n + 1) x = c * y  ⊢ ∫ (x : ℝ), gx a b (n + 0) x = c * if 0 = 0 then x else hm (0 - 1) (n + 1) y (b / a * y + ↑(n + 1) * (1 / (2 * a)) * x) (b / a) (1 / (2 * a)) -/ simpa using p
    | succ k ih=>
      --> ih : ∀ (n : ℕ) (x y c : ℝ), ∫ (x : ℝ), gx a b n x = c * x → ∫ (x : ℝ), gx a b (n + 1) x = c * y → ∫ (x : ℝ), gx a b (n + k) x = c * hm k n x y (b / a) (1 / (2 * a))
      --> ⊢ ∀ (n : ℕ) (x y c : ℝ), ∫ (x : ℝ), gx a b n x = c * x → ∫ (x : ℝ), gx a b (n + 1) x = c * y → ∫ (x : ℝ), gx a b (n + (k + 1)) x = c * hm (k + 1) n x y (b / a) (1 / (2 * a))
      intro n x y c p q;rw [hm,show n+(k+1)=n+1+k by omega]
      --> n : ℕ;  x y c : ℝ;  p : ∫ (x : ℝ), gx a b n x = c * x;  q : ∫ (x : ℝ), gx a b (n + 1) x = c * y
      --> ⊢ ∫ (x : ℝ), gx a b (n + 1 + k) x = c * if k + 1 = 0 then x else hm (k + 1 - 1) (n + 1) y (b / a * y + ↑(n + 1) * (1 / (2 * a)) * x) (b / a) (1 / (2 * a))
      simp only [Nat.add_one_ne_zero,if_false,dite_false,Nat.add_sub_cancel]
      --> ⊢ ∫ (x : ℝ), gx a b (n + 1 + k) x = c * hm k (n + 1) y … (b / a) (1 / (2 * a))
      apply ih _ _ _ _ q;rw [gxr h,q,Nat.add_sub_cancel,p];push_cast;/-> ⊢ b / a * (c * y) + (↑n + 1) * (1 / (2 * a)) * (c * x) = c * (b / a * y + (↑n + 1) * (1 / (2 * a)) * x) -/ ring
  have:=this k 0 1 (b/a) (√(π/a)*exp (b*b/a)) (by rw [z,mul_one]) (by rw [gxr h,z];push_cast;/-> ⊢ b / a * (√(π / a) * rexp (b * b / a)) + 0 * (1 / (2 * a)) * (√(π / a) * rexp (b * b / a)) = √(π / a) * rexp (b * b / a) * (b / a) -/ ring)
  --> this : ∫ (x : ℝ), gx a b (0 + k) x = √(π / a) * rexp (b * b / a) * hm k 0 1 (b / a) (b / a) (1 / (2 * a))
  rwa [zero_add] at this
lemma gmo {i} (h:i%2=1):gm i=0 := by
  rw [gm,←imom one_pos]
  --> ⊢ ∫ (x : ℝ), gx 1 0 i x = 0
  have:=integral_neg_eq_self (gx 1 0 i) volume
  --> this : ∫ (x : ℝ), gx 1 0 i (-x) = ∫ (x : ℝ), gx 1 0 i x
  have e (x):gx 1 0 i (-x)= -gx 1 0 i x:=by simp [gx,(Nat.odd_iff.2 h).neg_pow]
  simp only [e,integral_neg] at this;/-> this : -∫ (a : ℝ), gx 1 0 i a = ∫ (a : ℝ), gx 1 0 i a -/ linarith
lemma momz {a} (h:0<a) (i):mom i a 0=gm i/√a^(i+1) := by
  rw [gm,←imom one_pos,←imom h]
  --> ⊢ ∫ (x : ℝ), gx a 0 i x = (∫ (x : ℝ), gx 1 0 i x) / √a ^ (i + 1)
  have:=Measure.integral_comp_mul_left (gx 1 0 i) √a
  --> this : ∫ (x : ℝ), gx 1 0 i (√a * x) = |(√a)⁻¹| • ∫ (y : ℝ), gx 1 0 i y
  have e (x):gx 1 0 i (√a*x)=√a^i*gx a 0 i x:=by simp [gx,mul_pow,h.le,mul_assoc]
  have p:=sqrt_pos.2 h
  --> p : 0 < √a
  simp only [e,integral_const_mul,abs_inv,abs_of_pos p,smul_eq_mul] at this
  --> this : √a ^ i * ∫ (a_1 : ℝ), gx a 0 i a_1 = (√a)⁻¹ * ∫ (y : ℝ), gx 1 0 i y
  rw [pow_succ];field_simp at this ⊢;/-> this : (√a ^ i * ∫ (a_1 : ℝ), gx a 0 i a_1) * √a = ∫ (y : ℝ), gx 1 0 i y  ⊢ (√a ^ i * ∫ (a_1 : ℝ), gx a 0 i a_1) * √a = ∫ (y : ℝ), gx 1 0 i y -/ linarith
lemma ipr3 (f g h:ℝ→ℝ):∫ x:Space,f (x 0)*g (x 1)*h (x 2)=(∫ x,f x)*(∫ x,g x)*∫ x,h x := …  -- left out, as it's much like another proof
lemma ns3 (x:Space):‖x‖^2=x 0^2+x 1^2+x 2^2:=by simp [EuclideanSpace.norm_sq_eq,Fin.sum_univ_three]
def g1 (a b:ℝ) (k:ℕ) (x:ℝ):ℝ:=x^k*exp (-a*(x-b)^2)
def pr (e i j k:ℕ) (x:Space):ℝ:=g1 (ea e) 0 i (x 0)*g1 (ea e) 0 j (x 1)*g1 (ea e) (eb e) k (x 2)
lemma pre (e i j k x):pr e i j k x=x 0^i*x 1^j*x 2^k*exp (-ea e*(x 0^2+x 1^2+(x 2-eb e)^2)):=by simp only [pr,g1,mul_add,exp_add,sub_zero];/-> ⊢ x.ofLp 0 ^ i * rexp (-ea e * x.ofLp 0 ^ 2) * (x.ofLp 1 ^ j * rexp (-ea e * x.ofLp 1 ^ 2)) * (x.ofLp 2 ^ k * rexp (-ea e * (x.ofLp 2 - eb e) ^ 2)) = … * (rexp (-ea e * x.ofLp 0 ^ 2) * rexp (-ea e * x.ofLp 1 ^ 2) * rexp (-ea e * (x.ofLp 2 - eb e) ^ 2)) -/ ring
lemma gpr {e} (h:0<ea e) (i j k):GD (pr e i j k) := by
  have p (c):PG fun x:Space=>x c:=PG.lin (EuclideanSpace.proj c)
  have q:PG fun x:Space=>exp (2*ea e*eb e*x 2):=PG.elin ((2*ea e*eb e)•(EuclideanSpace.proj 2:Space→L[ℝ]ℝ))
  refine ((((gd_g h).pm q).cm (exp (-ea e*eb e^2))).pm ((((p 0).pow i).mul ((p 1).pow j)).mul ((p 2).pow k))).cg fun x=>?_
  --> x : Space
  --> ⊢ x.ofLp 0 ^ i * x.ofLp 1 ^ j * x.ofLp 2 ^ k * (rexp (-ea e * eb e ^ 2) * (rexp (2 * ea e * eb e * x.ofLp 2) * rexp (-ea e * ‖x‖ ^ 2))) = pr e i j k x
  rw [pre,←exp_add,←exp_add,ns3];congr 2;/-> ⊢ -ea e * eb e ^ 2 + (2 * ea e * eb e * x.ofLp 2 + -ea e * (x.ofLp 0 ^ 2 + x.ofLp 1 ^ 2 + x.ofLp 2 ^ 2)) = -ea e * (x.ofLp 0 ^ 2 + x.ofLp 1 ^ 2 + (x.ofLp 2 - eb e) ^ 2) -/ ring
def Wf (w:ℕ) (x:Space):ℝ:=UU w ‖x-ez (wp w)‖
class OK:Prop where
  u1:okU 1
  u2:okU 2
  w0:wn 0=1 ∧ wc 0 0=1 ∧ wa 0 0=0 ∧ eps 1≤0.000001 ∧ eps 2≤0.00001
lemma pgw {a:ℝ} (h:0≤a) (p:Space):PG fun x=>exp (-a*(‖x-p‖*‖x-p‖)):=PG.bd (by fun_prop) 1 fun x=>by simp;/-> ⊢ 0 ≤ a * (‖x - p‖ * ‖x - p‖) -/ positivity
def d1 (a b:ℝ) (k:ℕ) (x:ℝ):ℝ:=k*g1 a b (k-1) x+(-2*a)*g1 a b (k+1) x+2*a*b*g1 a b k x
def d2 (a b:ℝ) (k:ℕ) (x:ℝ):ℝ:=k*d1 a b (k-1) x+(-2*a)*d1 a b (k+1) x+2*a*b*d1 a b k x
lemma hd1 (a b k x):HasDerivAt (g1 a b k) (d1 a b k x) x:=((hasDerivAt_pow k x).fun_mul ((((hasDerivAt_id' x).sub_const b).fun_pow 2).const_mul (-a)).exp).congr_deriv (by simp [d1,g1];ring)
lemma hd2 (a b k x):HasDerivAt (d1 a b k) (d2 a b k x) x:=(((hd1 ..).const_mul _).fun_add ((hd1 ..).const_mul _)).fun_add ((hd1 ..).const_mul _)
lemma d2e (a b k x):d2 a b k x=k*(k-1)*g1 a b (if 2≤k then k-2 else k) x+(4*(a*b)^2-2*a*(2*k+1))*g1 a b k x+4*a*a*g1 a b (k+2) x+4*a*b*k*g1 a b (k-1) x-8*a*a*b*g1 a b (k+1) x := by
  rcases k with _|_|k <;> simp [d2,d1,g1] <;> ring
def t3 (f g h f' g' h':ℝ→ℝ) (c:Fin 3) (x:Space):ℝ:=(if c=0 then f' else f) (x 0)*(if c=1 then g' else g) (x 1)*(if c=2 then h' else h) (x 2)
lemma ld3 {f g h f' g' h':ℝ→ℝ} (a:∀ x,HasDerivAt f (f' x) x) (b:∀ x,HasDerivAt g (g' x) x) (d:∀ x,HasDerivAt h (h' x) x) (c):LD (ek c) (fun x=>f (x 0)*g (x 1)*h (x 2)) (t3 f g h f' g' h' c) := by
  have q {f f':ℝ→ℝ} (a:∀ x,HasDerivAt f (f' x) x) (i):LD (ek c) (fun x=>f (x i)) fun x=>f' (x i)*(1*ek c i):=fun x=>(a (x i)).comp_of_eq 0 (((hasDerivAt_id' (0:ℝ)).mul_const (ek c i)).const_add (x i)) (by simp)
  exact (((q a 0).mul (q b 1)).mul (q d 2)).cg fun x=>by fin_cases c <;> simp [t3,ek]
def dp (d:ℝ→ℝ→ℕ→ℝ→ℝ) (e i j k):=t3 (g1 (ea e) 0 i) (g1 (ea e) 0 j) (g1 (ea e) (eb e) k) (d (ea e) 0 i) (d (ea e) 0 j) (d (ea e) (eb e) k)
lemma ldp (e i j k c):LD (ek c) (pr e i j k) (dp d1 e i j k c):=ld3 (hd1 _ _ _) (hd1 _ _ _) (hd1 _ _ _) c
lemma ldp2 (e i j k):∀ c,LD (ek c) (dp d1 e i j k c) (dp d2 e i j k c)
  | 0=>ld3 (hd2 _ _ _) (hd1 _ _ _) (hd1 _ _ _) 0
  | 1=>ld3 (hd1 _ _ _) (hd2 _ _ _) (hd1 _ _ _) 1
  | 2=>ld3 (hd1 _ _ _) (hd1 _ _ _) (hd2 _ _ _) 2
lemma gdq {d e} (c) (h:∀ i j k,GD (dp d e i j k c)) (i j k):GD (dp (fun a b k x=>k*d a b (k-1) x+(-2*a)*d a b (k+1) x+2*a*b*d a b k x) e i j k c) := by
  fin_cases c
  --> h : ∀ (i j k : ℕ), GD (dp d e i j k ((fun i => i) ⟨0, ⋯⟩))  ⊢ GD (dp … e i j k ((fun i => i) ⟨0, ⋯⟩))
  · exact (((h (i-1) j k).cm i).add ((h (i+1) j k).cm (-2*ea e))).cg fun x=>by simp [dp,t3];/-> x : Space  ⊢ ↑i * (d (ea e) 0 (i - 1) (x.ofLp 0) * g1 (ea e) 0 j (x.ofLp 1) * g1 (ea e) (eb e) k (x.ofLp 2)) + -(2 * ea e * (d (ea e) 0 (i + 1) (x.ofLp 0) * g1 (ea e) 0 j (x.ofLp 1) * g1 (ea e) (eb e) k (x.ofLp 2))) = (↑i * d (ea e) 0 (i - 1) (x.ofLp 0) + -(2 * ea e * d (ea e) 0 (i + 1) (x.ofLp 0))) * g1 (ea e) 0 j (x.ofLp 1) * g1 (ea e) (eb e) k (x.ofLp 2) -/ ring
  --> h : ∀ (i j k : ℕ), GD (dp d e i j k ((fun i => i) ⟨1, ⋯⟩))  ⊢ GD (dp … e i j k ((fun i => i) ⟨1, ⋯⟩))
  · exact (((h i (j-1) k).cm j).add ((h i (j+1) k).cm (-2*ea e))).cg fun x=>by simp [dp,t3];/-> x : Space  ⊢ ↑j * (g1 (ea e) 0 i (x.ofLp 0) * d (ea e) 0 (j - 1) (x.ofLp 1) * g1 (ea e) (eb e) k (x.ofLp 2)) + -(2 * ea e * (g1 (ea e) 0 i (x.ofLp 0) * d (ea e) 0 (j + 1) (x.ofLp 1) * g1 (ea e) (eb e) k (x.ofLp 2))) = g1 (ea e) 0 i (x.ofLp 0) * (↑j * d (ea e) 0 (j - 1) (x.ofLp 1) + -(2 * ea e * d (ea e) 0 (j + 1) (x.ofLp 1))) * g1 (ea e) (eb e) k (x.ofLp 2) -/ ring
  --> h : ∀ (i j k : ℕ), GD (dp d e i j k ((fun i => i) ⟨2, ⋯⟩))  ⊢ GD (dp … e i j k ((fun i => i) ⟨2, ⋯⟩))
  · exact ((((h i j (k-1)).cm k).add ((h i j (k+1)).cm (-2*ea e))).add ((h i j k).cm (2*ea e*eb e))).cg fun x=>by simp [dp,t3];/-> x : Space  ⊢ (long) -/ ring
lemma gdp {e} (h:0<ea e) (c i j k):GD (dp d1 e i j k c):=gdq (d:=g1) c (fun i j k=>(gpr h i j k).cg fun x=>by simp [dp,t3,pr]) i j k
lemma gdp2 {e} (h:0<ea e) (c i j k):GD (dp d2 e i j k c):=gdq c (gdp h c) i j k
def tm (e i j k t:ℕ) (x:Space):ℝ:=Wf (tw t) x*pr e (tx i t 3) (tx j t 6) (tz k t) x
def itm (o e i j k:ℕ) (x:Space):ℝ:=∑ t∈range 14,tcf o e i j k t*tm e i j k t x
lemma tw3 (t):tw t<3:=by unfold tw;/-> ⊢ (if t < 3 then t else 0) < 3 -/ split_ifs <;> omega
lemma mo1e (w v e f s k):mo1 (min w v) (max w v) (min e f) (max e f) s k=mo w v e f s k := by
  have a (w v e f):mo1 w v e f s k=mo w v e f s k:=by unfold mo1 moT;/-> ⊢ (if w ≤ v ∧ e ≤ f ∧ 2 * s + k ≤ dg e + dg f + if w = 0 then 4 else 0 then if w ≤ v ∧ e ≤ f ∧ 2 * s + k ≤ dg e + dg f + if w = 0 then 4 else 0 then mo w v e f s k else 0 else mo w v e f s k) = mo w v e f s k -/ split_ifs <;> rfl
  have b (w v e f):mo w v e f s k=mo w v f e s k:=by simp only [mo];refine sum_congr rfl fun _ _=>sum_congr rfl fun _ _=>?_;/-> x✝² : x✝³ ∈ range (wn w);  x✝ : x✝¹ ∈ range (wn v)  ⊢ (long) -/ congr 2 <;> ring
  have c (w v e f):mo w v e f s k=mo v w e f s k:=by simp only [mo];rw [sum_comm];refine sum_congr rfl fun _ _=>sum_congr rfl fun _ _=>?_;rw [mul_comm (wc w _)];/-> x✝² : x✝³ ∈ range (wn v);  x✝ : x✝¹ ∈ range (wn w)  ⊢ (long) -/ congr 2 <;> ring
  rw [a];rcases le_total w v with h|h <;> rcases le_total e f with g|g <;> simp only [h,g,min_eq_left,min_eq_right,max_eq_left,max_eq_right]
  --> h : w ≤ v;  g : f ≤ e  ⊢ mo w v f e s k = mo w v e f s k
  exact b ..;exact c ..;/-> h : v ≤ w;  g : f ≤ e  ⊢ mo v w f e s k = mo w v e f s k -/ rw [b,c]
variable [OK]
lemma wa0 {w} (h:w<3) {t} (a:t∈range (wn w)):0≤wa w t := by
  rw [mem_range] at a
  --> a : t < wn w
  interval_cases w
  --> h : 0 < 3;  a : t < wn 0  ⊢ 0 ≤ wa 0 t
  · rw [OK.w0.1] at a;/-> a : t < 1 -/ rw [show t=0 by omega,OK.w0.2.2.1]
  --> h : 1 < 3;  a : t < wn 1  ⊢ 0 ≤ wa 1 t
  · exact (OK.u1.2.2.2.1 t a).2
  --> h : 2 < 3;  a : t < wn 2  ⊢ 0 ≤ wa 2 t
  · exact (OK.u2.2.2.2.1 t a).2
lemma Wf0 (x):Wf 0 x=1:=by simp [Wf,UU,OK.w0]
lemma pW {w} (h:w<3):PG (Wf w):=fun g G=>(GD.sum _ fun t a=>(G.pm (pgw (wa0 h a) (ez (wp w)))).cm (wc w t)).cg fun x=>by simp only [Wf,UU,sum_mul,mul_assoc]
lemma gtm {e} (h:0<ea e) (i j k t):GD (tm e i j k t):=(gpr h ..).pm (pW (tw3 t))
lemma gitm {e} (h:0<ea e) (o i j k):GD (itm o e i j k):=GD.sum _ fun t _=>(gtm h ..).cm _
lemma itme (o e i j k x):itm o e i j k x=(opc o 0+opc o 1*Wf 1 x+opc o 2*Wf 2 x)*pr e i j k x-opc o 3*∑ c,dp d2 e i j k c x := by
  simp [itm,sum_range_succ,tm,tcf,tw,tx,tz,lx,lz,Wf0,Fin.sum_univ_three,dp,t3,d2e,pr];ring
lemma iss {α β} {s:Finset α} {t:Finset β} {f:α→Space→ℝ} {g:β→Space→ℝ} (a:∀ i∈s,GD (f i)) (b:∀ i∈t,GD (g i)) (c:α→ℝ) (d:β→ℝ):∫ x,(∑ i∈s,c i*f i x)*∑ i∈t,d i*g i x=∑ i∈s,∑ j∈t,c i*d j*∫ x,f i x*g j x := by
  simp only [sum_mul_sum,show ∀ i j x,c i*f i x*(d j*g j x)=c i*d j*(f i x*g j x) by intros;ring,←integral_const_mul]
  --> ⊢ ∫ (x : Space), ∑ x_1 ∈ s, ∑ x_2 ∈ t, c x_1 * d x_2 * (f x_1 x * g x_2 x) = ∑ x ∈ s, ∑ x_1 ∈ t, ∫ (a : Space), c x * d x_1 * (f x a * g x_1 a)
  rw [integral_finset_sum _ fun i h=>integrable_finset_sum _ fun j k=>(((a i h).mul (b j k)).cm _).int]
  --> ⊢ ∑ i ∈ s, ∫ (a : Space), ∑ i_1 ∈ t, c i * d i_1 * (f i a * g i_1 a) ∂volume = …
  exact sum_congr rfl fun i h=>integral_finset_sum _ fun j k=>(((a i h).mul (b j k)).cm _).int
lemma imo {w v e f} (a:w<3) (b:v<3) (c:0<ea e) (d:0<ea f) (i j k l m n):∫ x,Wf w x*pr e i j k x*(Wf v x*pr f l m n x)=mo2 w v e f (i+l) (j+m) (k+n) := by
  simp only [Wf,UU,sum_mul _ _ (pr _ _ _ _ _),mul_assoc (wc _ _)]
  --> ⊢ ∫ (x : Space), (∑ x_1 ∈ range (wn w), wc w x_1 * (rexp (-wa w x_1 * (‖x - ez (wp w)‖ * ‖x - ez (wp w)‖)) * pr e i j k x)) * ∑ x_1 ∈ range (wn v), wc v x_1 * (rexp (-wa v x_1 * (‖x - ez (wp v)‖ * ‖x - ez (wp v)‖)) * pr f l m n x) = mo2 w v e f (i + l) (j + m) (k + n)
  rw [iss (fun t h=>(gpr c i j k).pm (pgw (wa0 a h) _)) (fun t h=>(gpr d l m n).pm (pgw (wa0 b h) _)),mo2,mo1e]
  --> ⊢ ∑ i_1 ∈ range (wn w), ∑ j_1 ∈ range (wn v), wc w i_1 * wc v j_1 * ∫ (x : Space), rexp (-wa w i_1 * (‖x - ez (wp w)‖ * ‖x - ez (wp w)‖)) * pr e i j k x * (rexp (-wa v j_1 * (‖x - ez (wp v)‖ * ‖x - ez (wp v)‖)) * pr f l m n x) = gm (i + l) * gm (j + m) * mo w v e f ((i + l + (j + m)) / 2) (k + n)
  simp only [mo,mul_sum];refine sum_congr rfl fun t ht=>sum_congr rfl fun u hu=>?_
  --> t : ℕ;  ht : t ∈ range (wn w);  u : ℕ;  hu : u ∈ range (wn v)  ⊢ (long)
  rw [mul_left_comm (gm _*_)];refine congrArg _ ?_
  --> ⊢ ∫ (x : Space), rexp (-wa w t * (‖x - ez (wp w)‖ * ‖x - ez (wp w)‖)) * pr e i j k x * (rexp (-wa v u * (‖x - ez (wp v)‖ * ‖x - ez (wp v)‖)) * pr f l m n x) = gm (i + l) * gm (j + m) * m3 (ea e + ea f + wa w t + wa v u) (ea e * eb e + ea f * eb f + wa w t * wp w + wa v u * wp v) (-(ea e * eb e * eb e + ea f * eb f * eb f + wa w t * wp w * wp w + wa v u * wp v * wp v)) ((i + l + (j + m)) / 2) (k + n)
  have p:0<ea e+ea f+wa w t+wa v u:=by linarith [wa0 a ht,wa0 b hu]
  have q {a} (p:0<a) (b c i j k):gm i*gm j*m3 a b c ((i+j)/2) k=∫ x:Space,x 0^i*x 1^j*x 2^k*exp (c+(-a*x 0^2+2*0*x 0)+(-a*x 1^2+2*0*x 1)+(-a*x 2^2+2*b*x 2)) := by
    trans exp c*∫ x:Space,gx a 0 i (x 0)*gx a 0 j (x 1)*gx a b k (x 2)
    --> ⊢ … = rexp c * ∫ (x : Space), gx a 0 i (x.ofLp 0) * gx a 0 j (x.ofLp 1) * gx a b k (x.ofLp 2)
    · rw [ipr3];simp only [imom p,momz p,m3]
      --> ⊢ gm i * gm j * (rexp c * mom k a b / a ^ ((i + j) / 2 + 1)) = rexp c * (gm i / √a ^ (i + 1) * (gm j / √a ^ (j + 1)) * mom k a b)
      by_cases h:i%2=1;/-> h : i % 2 = 1 -/ simp [gmo h]
      --> h : ¬i % 2 = 1
      by_cases g:j%2=1;/-> g : j % 2 = 1 -/ simp [gmo g]
      --> g : ¬j % 2 = 1
      rw [div_mul_div_comm,←pow_add,show i+1+(j+1)=2*((i+j)/2+1) by omega,pow_mul,sq_sqrt p.le];/-> ⊢ … = rexp c * (gm i * gm j / a ^ ((i + j) / 2 + 1) * mom k a b) -/ ring
    --> ⊢ rexp c * ∫ (x : Space), gx a 0 i (x.ofLp 0) * gx a 0 j (x.ofLp 1) * gx a b k (x.ofLp 2) = …
    · rw [←integral_const_mul];/-> ⊢ ∫ (a_1 : Space), rexp c * (gx a 0 i (a_1.ofLp 0) * gx a 0 j (a_1.ofLp 1) * gx a b k (a_1.ofLp 2)) = … -/ exact icg fun x=>by simp only [gx,exp_add];/-> x : Space  ⊢ rexp c * (x.ofLp 0 ^ i * (rexp (-a * x.ofLp 0 ^ 2) * rexp (2 * 0 * x.ofLp 0)) * (x.ofLp 1 ^ j * (rexp (-a * x.ofLp 1 ^ 2) * rexp (2 * 0 * x.ofLp 1))) * (x.ofLp 2 ^ k * (rexp (-a * x.ofLp 2 ^ 2) * rexp (2 * b * x.ofLp 2)))) = … * (rexp c * (rexp (-a * x.ofLp 0 ^ 2) * rexp (2 * 0 * x.ofLp 0)) * (rexp (-a * x.ofLp 1 ^ 2) * rexp (2 * 0 * x.ofLp 1)) * (rexp (-a * x.ofLp 2 ^ 2) * rexp (2 * b * x.ofLp 2))) -/ ring
  rw [q p];refine icg fun x=>?_
  --> x : Space
  --> ⊢ … = x.ofLp 0 ^ (i + l) * x.ofLp 1 ^ (j + m) * x.ofLp 2 ^ (k + n) * rexp (-… + (-(ea e + ea f + wa w t + wa v u) * x.ofLp 0 ^ 2 + 2 * 0 * x.ofLp 0) + (-(ea e + ea f + wa w t + wa v u) * x.ofLp 1 ^ 2 + 2 * 0 * x.ofLp 1) + (-(ea e + ea f + wa w t + wa v u) * x.ofLp 2 ^ 2 + 2 * (ea e * eb e + ea f * eb f + wa w t * wp w + wa v u * wp v) * x.ofLp 2))
  rw [pre,pre,show ∀ a b c d e f:ℝ,exp a*(b*exp c)*(exp d*(e*exp f))=b*e*exp (a+c+d+f) by intros;simp only [exp_add];/-> a✝ b✝ c✝ d✝ e✝ f✝ : ℝ  ⊢ rexp a✝ * (b✝ * rexp c✝) * (rexp d✝ * (e✝ * rexp f✝)) = b✝ * e✝ * (rexp a✝ * rexp c✝ * rexp d✝ * rexp f✝) -/ ring]
  --> ⊢ x.ofLp 0 ^ i * x.ofLp 1 ^ j * x.ofLp 2 ^ k * (x.ofLp 0 ^ l * x.ofLp 1 ^ m * x.ofLp 2 ^ n) * rexp (-wa w t * (‖x - ez (wp w)‖ * ‖x - ez (wp w)‖) + -ea e * (x.ofLp 0 ^ 2 + x.ofLp 1 ^ 2 + (x.ofLp 2 - eb e) ^ 2) + -wa v u * (‖x - ez (wp v)‖ * ‖x - ez (wp v)‖) + -ea f * (x.ofLp 0 ^ 2 + x.ofLp 1 ^ 2 + (x.ofLp 2 - eb f) ^ 2)) = …
  refine congrArg₂ _ (by ring) (congrArg _ ?_)
  simp only [←sq,ns3];simp [ez];ring
def It (s o m:ℕ):=itm o (pe s m) (px s m) (py s m) (pz s m)
lemma igi {s i j} (a:0<ea (pe s (ipr s i))) (b:0<ea (pe s (ipr s j))):gi s i j=∫ x,It s (iop s i) (ipr s i) x*It s (iop s j) (ipr s j) x := by
  unfold It itm;rw [iss (fun t _=>gtm a ..) (fun t _=>gtm b ..)]
  --> ⊢ gi s i j = ∑ i_1 ∈ range 14, ∑ j_1 ∈ range 14, tcf (iop s i) (pe s (ipr s i)) (px s (ipr s i)) (py s (ipr s i)) (pz s (ipr s i)) i_1 * tcf (iop s j) (pe s (ipr s j)) (px s (ipr s j)) (py s (ipr s j)) (pz s (ipr s j)) j_1 * ∫ (x : Space), tm (pe s (ipr s i)) (px s (ipr s i)) (py s (ipr s i)) (pz s (ipr s i)) i_1 x * tm (pe s (ipr s j)) (px s (ipr s j)) (py s (ipr s j)) (pz s (ipr s j)) j_1 x
  have z (a b:ℝ):(if a=0 then 0 else a*b)=a*b := by split_ifs with z;rw [z,zero_mul];rfl
  have y (i t b):tx i t b%2=i%2:=by unfold tx;/-> ⊢ (if t = b then if 2 ≤ i then i - 2 else i else if t = b + 2 then i + 2 else i) % 2 = i % 2 -/ split_ifs <;> omega
  have g {i j} (h:(i+j)%2=1) (t u b):gm (tx i t b+tx j u b)=0:=gmo (by rwa [Nat.add_mod,y,y,←Nat.add_mod])
  simp only [tm,imo (tw3 _) (tw3 _) a b,gi,z]
  split_ifs with h
  --> h : (px s (ipr s i) + px s (ipr s j)) % 2 = 1 ∨ (py s (ipr s i) + py s (ipr s j)) % 2 = 1  ⊢ (long)
  · rcases h with h|h <;> simp [mo2,g h]
  --> h : ¬((px s (ipr s i) + px s (ipr s j)) % 2 = 1 ∨ (py s (ipr s i) + py s (ipr s j)) % 2 = 1)
  --> ⊢ (long)
  · simp only [mul_sum,tc,mul_assoc]
end Lo

end
noncomputable section
set_option maxHeartbeats 1000000
open MeasureTheory Numerics Finset Real


namespace Lo
lemma grid (g:ℕ→ℝ) (r:ℝ) (n):r≤g 0 ∨ g n≤r ∨ ∃ i<n,g i≤r ∧ r≤g (i+1) := by
  induction n with
  | zero=>have:=le_total r (g 0);tauto
  | succ n ih=>
    rcases ih with h|h|⟨i,a,b⟩
    · exact .inl h
    · exact .inr ((le_total _ r).imp id fun k=>⟨n,by omega,h,k⟩)
    · exact .inr (.inr ⟨i,by omega,b⟩)
lemma Ub {w} (h:okU w) {r:ℝ} (p:0<r):1/r≤UU w r+eps w/r^2 ∧ UU w r≤1.002/r+0.005 := by
  obtain ⟨e,n,a,b,c,d,f,g,k⟩:=h
  --> e : 0 < eps w;  n : 0 < wn w;  a : wa w 0 = 0;  b : ∀ u < wn w, 0 ≤ wc w u ∧ 0 ≤ wa w u
  --> c : 1 / gr w (gh w) (gn w) ≤ wc w 0
  --> d : ∀ i < gn w, 1 / gr w (gh w) i ≤ UU w (gr w (gh w) (i + 1)) + eps w / gr w (gh w) (i + 1) ^ 2
  --> f : UU w 0 ≤ 1.002 / eps w;  g : UU w (gr w 2e-4 150000) ≤ 5e-3
  --> k : ∀ i < 150000, UU w (gr w 2e-4 i) ≤ 1.002 / gr w 2e-4 (i + 1) + 5e-3
  have G (h i):0<gr w h i:=by unfold gr;/-> ⊢ 0 < eps w * rexp (h * ↑i) -/ positivity
  have m {x y} (p:0≤x) (q:x≤y):UU w y≤UU w x:=sum_le_sum fun u h=>by
    --> x y : ℝ;  p : 0 ≤ x;  q : x ≤ y;  u : ℕ;  h : u ∈ range (wn w)
    --> ⊢ wc w u * rexp (-wa w u * (y * y)) ≤ wc w u * rexp (-wa w u * (x * x))
    obtain ⟨_,_⟩:=b u (mem_range.1 h);simp only [neg_mul];gcongr;/-> left✝ : 0 ≤ wc w u;  right✝ : 0 ≤ wa w u  ⊢ 0 ≤ y -/ linarith
  have l:wc w 0≤UU w r:=le_trans (by simp [a]) (single_le_sum (fun u h=>mul_nonneg (b u (mem_range.1 h)).1 (exp_pos _).le) (mem_range.2 n))
  have z:0≤eps w/r^2:=by positivity
  constructor
  --> ⊢ 1 / r ≤ UU w r + eps w / r ^ 2
  · rcases grid (gr w (gh w)) r (gn w) with h|h|⟨i,x,y,h⟩
    --> h : r ≤ gr w (gh w) 0
    · simp [gr] at h
      --> h : r ≤ eps w
      have:1/r≤eps w/r^2:=by field_simp;/-> ⊢ r ≤ eps w -/ exact h
      linarith [(b 0 n).1]
    --> h : gr w (gh w) (gn w) ≤ r
    · linarith [one_div_le_one_div_of_le (G _ _) h]
    --> i : ℕ;  x : i < gn w;  y : gr w (gh w) i ≤ r;  h : r ≤ gr w (gh w) (i + 1)
    · have:eps w/gr w (gh w) (i+1)^2≤eps w/r^2:=by gcongr
      linarith [one_div_le_one_div_of_le (G _ _) y,d i x,m p.le h]
  --> ⊢ UU w r ≤ 1.002 / r + 5e-3
  · have q {y} (h:r≤y):1.002/y≤1.002/r:=by gcongr
    have:0≤1.002/r:=by positivity
    rcases grid (gr w 0.0002) r 150000 with h|h|⟨i,x,y,h⟩
    --> h : r ≤ gr w 2e-4 0
    · simp [gr] at h;have:=q h;have:=m le_rfl p.le;norm_num1 at *;/-> h : r ≤ eps w;  this✝¹ : UU w r ≤ UU w 0;  f : UU w 0 ≤ 501 / 500 / eps w;  g : UU w (gr w (1 / 5000) 150000) ≤ 1 / 200;  k : ∀ i < 150000, UU w (gr w (1 / 5000) i) ≤ 501 / 500 / gr w (1 / 5000) (i + 1) + 1 / 200;  q : ∀ {y : ℝ}, r ≤ y → 501 / 500 / y ≤ 501 / 500 / r;  this✝ : 0 ≤ 501 / 500 / r;  this : 501 / 500 / eps w ≤ 501 / 500 / r  ⊢ UU w r ≤ 501 / 500 / r + 1 / 200 -/ linarith
    --> h : gr w 2e-4 150000 ≤ r
    · have:=m (G _ _).le h;norm_num1 at *;/-> f : UU w 0 ≤ 501 / 500 / eps w;  g : UU w (gr w (1 / 5000) 150000) ≤ 1 / 200;  k : ∀ i < 150000, UU w (gr w (1 / 5000) i) ≤ 501 / 500 / gr w (1 / 5000) (i + 1) + 1 / 200;  q : ∀ {y : ℝ}, r ≤ y → 501 / 500 / y ≤ 501 / 500 / r;  this✝ : 0 ≤ 501 / 500 / r;  h : gr w (1 / 5000) 150000 ≤ r;  this : UU w r ≤ UU w (gr w (1 / 5000) 150000)  ⊢ UU w r ≤ 501 / 500 / r + 1 / 200 -/ linarith
    --> i : ℕ;  x : i < 150000;  y : gr w 2e-4 i ≤ r;  h : r ≤ gr w 2e-4 (i + 1)
    · have:=m (G _ _).le y;have:=k i x;have:=q h;norm_num1 at *;linarith
def GS:Submodule ℝ (Space→ℝ) where
  carrier:={f|GD f}
  zero_mem':=GD.zero
  add_mem':=GD.add
  smul_mem' c _ h:=GD.cm h c
lemma gs' (f:GS):GD f.1:=f.2
def WS:Submodule ℝ (GS×(Fin 3→GS)) where
  carrier:={f|∀ k,LD (ek k) f.1.1 (f.2 k).1}
  zero_mem' _:=LD.const 0
  add_mem' a b k:=(a k).add (b k)
  smul_mem' c _ h k:=(h k).cm c
def va:WS→ₗ[ℝ]GS:=⟨⟨fun u=>u.1.1,fun _ _=>rfl⟩,fun _ _=>rfl⟩
def de (k:Fin 3):WS→ₗ[ℝ]GS:=⟨⟨fun u=>u.1.2 k,fun _ _=>rfl⟩,fun _ _=>rfl⟩
lemma wld (u:WS) (k):LD (ek k) (va u).1 (de k u).1:=u.2 k
def Bw {w:Space→ℝ} (h:PG w):GS→ₗ[ℝ]GS→ₗ[ℝ]ℝ:=
  have I (f g:GS):Integrable fun x=>w x*(f.1 x*g.1 x):=(((gs' f).mul g.2).pm h).int
  LinearMap.mk₂ ℝ (fun f g=>∫ x,w x*(f.1 x*g.1 x))
  (fun a b c=>by rw [←integral_add (I _ _) (I _ _)];/-> ⊢ ∫ (x : Space), w x * (↑(a + b) x * ↑c x) = ∫ (a_1 : Space), w a_1 * (↑a a_1 * ↑c a_1) + w a_1 * (↑b a_1 * ↑c a_1) -/ exact icg fun x=>by simp only [Submodule.coe_add,Pi.add_apply];/-> x : Space  ⊢ w x * ((↑a x + ↑b x) * ↑c x) = w x * (↑a x * ↑c x) + w x * (↑b x * ↑c x) -/ ring)
  (fun a b c=>by rw [←integral_smul];/-> ⊢ ∫ (x : Space), w x * (↑(a • b) x * ↑c x) = ∫ (a_1 : Space), a • (w a_1 * (↑b a_1 * ↑c a_1)) -/ exact icg fun x=>by simp;/-> x : Space  ⊢ w x * (a * ↑b x * ↑c x) = a * (w x * (↑b x * ↑c x)) -/ ring)
  (fun a b c=>by rw [←integral_add (I _ _) (I _ _)];/-> ⊢ ∫ (x : Space), w x * (↑a x * ↑(b + c) x) = ∫ (a_1 : Space), w a_1 * (↑a a_1 * ↑b a_1) + w a_1 * (↑a a_1 * ↑c a_1) -/ exact icg fun x=>by simp only [Submodule.coe_add,Pi.add_apply];/-> x : Space  ⊢ w x * (↑a x * (↑b x + ↑c x)) = w x * (↑a x * ↑b x) + w x * (↑a x * ↑c x) -/ ring)
  (fun a b c=>by rw [←integral_smul];/-> ⊢ ∫ (x : Space), w x * (↑b x * ↑(a • c) x) = ∫ (a_1 : Space), a • (w a_1 * (↑b a_1 * ↑c a_1)) -/ exact icg fun x=>by simp;/-> x : Space  ⊢ w x * (↑b x * (a * ↑c x)) = a * (w x * (↑b x * ↑c x)) -/ ring)
lemma Bwe {w} (h:PG w) (f g):Bw h f g=∫ x,w x*(f.1 x*g.1 x):=rfl
def ip:=Bw (PG.const 1)
lemma ipe (f g):ip f g=∫ x,f.1 x*g.1 x:=icg fun _=>one_mul _
lemma ips (f g):ip f g=ip g f:=by simp only [ipe,mul_comm]
lemma ip0 (f):0≤ ip f f:=by rw [ipe];/-> ⊢ 0 ≤ ∫ (x : Space), ↑f x * ↑f x -/ exact integral_nonneg fun _=>mul_self_nonneg _
lemma gbi2 {f:Space→ℝ} (h:GD f) (p:Space) {c:ℝ} (z:0<c):BI fun x=>f (p+c•x):=⟨(Integrable.comp_add_left (μ:=volume) h.int p).comp_smul z.ne',h.bd.imp fun _ h _=>h _⟩
lemma wsc (u:WS) (p:Space) {c:ℝ} (z:0<c):W1 (fun x=>(va u).1 (p+c•x)) fun k x=>c*(de k u).1 (p+c•x) := by
  refine ⟨gbi2 (gs' _) p z,fun k=>(gbi2 (gs' _) p z).cm c,fun k x _=>?_⟩
  --> k : Fin 3;  x : Space;  x✝ : x ≠ 0
  --> ⊢ HasDerivAt (fun t => ↑(va u) (p + c • (x + t • ek k))) (c * ↑((de k) u) (p + c • x)) 0
  have:=(wld u k (p+c•x)).comp_of_eq 0 ((hasDerivAt_id' (0:ℝ)).const_mul c) (by simp)
  --> this : HasDerivAt ((fun t => ↑(va u) (p + c • x + t • ek k)) ∘ fun y => c * y) (↑((de k) u) (p + c • x) * (c * 1)) 0
  exact (this.congr_deriv (by ring)).congr_of_eventuallyEq (.of_forall fun t=>by simp [mul_smul,add_assoc])
lemma isc (f:Space→ℝ) (p:Space) {c:ℝ} (z:0<c) (n:ℕ):∫ x,f (p+c•x)*f (p+c•x)/‖x‖^n=c^n/c^3*∫ x,f x*f x/‖x-p‖^n := by
  have:=Measure.integral_comp_smul_of_nonneg volume (fun x:Space=>f (p+x)*f (p+x)/‖x‖^n) c (hR:=z.le)
  --> this : ∫ (x : Space), f (p + c • x) * f (p + c • x) / ‖c • x‖ ^ n = (c ^ Module.finrank ℝ Space)⁻¹ • ∫ (x : Space), f (p + x) * f (p + x) / ‖x‖ ^ n
  rw [←integral_add_left_eq_self (fun x=>f x*f x/‖x-p‖^n) p]
  --> ⊢ … = c ^ n / c ^ 3 * ∫ (x : Space), f (p + x) * f (p + x) / ‖p + x - p‖ ^ n ∂volume
  simp only [norm_smul,norm_of_nonneg z.le,mul_comm c,mul_pow,←div_div,integral_div,finrank_euclideanSpace_fin,smul_eq_mul,add_sub_cancel_left] at this ⊢
  --> this : (∫ (a : Space), f (p + c • a) * f (p + c • a) / ‖a‖ ^ n) / c ^ n = (c ^ 3)⁻¹ * …
  --> ⊢ … = c ^ n / c ^ 3 * ∫ (x : Space), f (p + x) * f (p + x) / ‖x‖ ^ n ∂volume
  rw [div_eq_iff (by positivity)] at this;rw [this];/-> this : ∫ (a : Space), … = ((c ^ 3)⁻¹ * …) * c ^ n  ⊢ ((c ^ 3)⁻¹ * ∫ (x : Space), f (p + x) * f (p + x) / ‖x‖ ^ n) * c ^ n = … -/ ring
def Kn (u:WS):ℝ:=∑ k,ip (de k u) (de k u)
def Cn (u:WS) (p:Space) (n:ℕ):ℝ:=∫ x,(va u).1 x*(va u).1 x/‖x-p‖^n
lemma isc0 (f:GS) (p:Space) {c:ℝ} (z:0<c):∫ x,f.1 (p+c•x)*f.1 (p+c•x)=1/c^3*ip f f:=by simpa only [pow_zero,div_one,ipe] using isc f.1 p z 0
lemma ksc (u:WS) (p:Space) {c:ℝ} (z:0<c):∫ x,∑ k,c*(de k u).1 (p+c•x)*(c*(de k u).1 (p+c•x))=c*c*(1/c^3*Kn u) := by
  rw [integral_finset_sum _ fun k _=>(((wsc u p z).b k).mul ((wsc u p z).b k)).1]
  --> ⊢ ∑ i, ∫ (a : Space), c * ↑((de i) u) (p + c • a) * (c * ↑((de i) u) (p + c • a)) = c * c * (1 / c ^ 3 * Kn u)
  simp only [mul_mul_mul_comm c _ c,integral_const_mul,isc0 _ p z,Kn,mul_sum]
lemma har2 (u p):Cn u p 2≤4*Kn u := by
  have:=hardy (wsc u p one_pos)
  --> this : ∫ (x : Space), ↑(va u) (p + 1 • x) * ↑(va u) (p + 1 • x) / ‖x‖ ^ 2 ≤ 4 * ∫ (x : Space), ∑ k, 1 * ↑((de k) u) (p + 1 • x) * (1 * ↑((de k) u) (p + 1 • x))
  rw [ksc u p one_pos,isc _ p one_pos] at this;/-> this : 1 ^ 2 / 1 ^ 3 * ∫ (x : Space), ↑(va u) x * ↑(va u) x / ‖x - p‖ ^ 2 ≤ 4 * (1 * 1 * (1 / 1 ^ 3 * Kn u)) -/ simpa [Cn] using this
lemma hyd2 (p) {c:ℝ} (z:0<c):∃ l:WS→ₗ[ℝ](Fin 5→ℝ),∀ u,l u=0→6*(c/c^3*Cn u p 1)≤c*c*(1/c^3*Kn u)+1/c^3*ip (va u) (va u) := by
  have I (u i):=((wsc u p z).a.mul (five i).2).dv
  --> I : ∀ (u : ↥WS) (i : Fin 5), Integrable (fun x => ↑(va u) (p + c • x) * ↑(five i) x / ‖x‖) volume
  refine ⟨⟨⟨fun u i=>∫ x,(va u).1 (p+c•x)*(five i).1 x/‖x‖,fun a b=>?_⟩,fun a b=>?_⟩,fun u h=>?_⟩
  --> a b : ↥WS
  --> ⊢ (fun i => ∫ (x : Space), ↑(va (a + b)) (p + c • x) * ↑(five i) x / ‖x‖) = (fun i => ∫ (x : Space), ↑(va a) (p + c • x) * ↑(five i) x / ‖x‖) + fun i => ∫ (x : Space), ↑(va b) (p + c • x) * ↑(five i) x / ‖x‖
  · ext i;/-> i : Fin 5  ⊢ ∫ (x : Space), ↑(va (a + b)) (p + c • x) * ↑(five i) x / ‖x‖ = ((fun i => ∫ (x : Space), ↑(va a) (p + c • x) * ↑(five i) x / ‖x‖) + fun i => ∫ (x : Space), ↑(va b) (p + c • x) * ↑(five i) x / ‖x‖) i -/ simp [add_mul,add_div,integral_add (I a i) (I b i)]
  --> a : ℝ;  b : ↥WS
  --> ⊢ { toFun := fun u i => ∫ (x : Space), ↑(va u) (p + c • x) * ↑(five i) x / ‖x‖, map_add' := ⋯ }.toFun (a • b) = (RingHom.id ℝ) a • { toFun := fun u i => ∫ (x : Space), ↑(va u) (p + c • x) * ↑(five i) x / ‖x‖, map_add' := ⋯ }.toFun b
  · ext i;/-> i : Fin 5  ⊢ … (a • b) i = ((RingHom.id ℝ) a • …) i -/ simp [mul_assoc,mul_div_assoc,integral_const_mul]
  --> u : ↥WS
  --> h : { toFun := fun u i => ∫ (x : Space), ↑(va u) (p + c • x) * ↑(five i) x / ‖x‖, map_add' := ⋯, map_smul' := ⋯ } u = 0
  have w:=wsc u p z
  --> w : W1 (fun x => ↑(va u) (p + c • x)) fun k x => c * ↑((de k) u) (p + c • x)
  have:=hyd w (congrFun h)
  --> this : 6 * ∫ (x : Space), ↑(va u) (p + c • x) * ↑(va u) (p + c • x) / ‖x‖ ≤ ∫ (x : Space), ∑ k, c * ↑((de k) u) (p + c • x) * (c * ↑((de k) u) (p + c • x)) + ↑(va u) (p + c • x) * ↑(va u) (p + c • x)
  rw [integral_add (integrable_finset_sum _ fun k _=>((w.b k).mul (w.b k)).1) (w.a.mul w.a).1,ksc u p z,isc0 _ p z] at this
  --> this : … ≤ c * c * (1 / c ^ 3 * Kn u) + 1 / c ^ 3 * (ip (va u)) (va u)
  have q:=isc (va u).1 p z 1
  --> q : ∫ (x : Space), ↑(va u) (p + c • x) * ↑(va u) (p + c • x) / ‖x‖ ^ 1 = c ^ 1 / c ^ 3 * ∫ (x : Space), ↑(va u) x * ↑(va u) x / ‖x - p‖ ^ 1
  simp only [pow_one,Cn] at q ⊢;/-> q : ∫ (x : Space), … / ‖x‖ = c / c ^ 3 * ∫ (x : Space), ↑(va u) x * ↑(va u) x / ‖x - p‖  ⊢ 6 * (c / c ^ 3 * ∫ (x : Space), ↑(va u) x * ↑(va u) x / ‖x - p‖) ≤ … -/ rwa [q] at this
lemma codim {V} [AddCommGroup V] [Module ℝ V] (R:V→ₗ[ℝ]V→ₗ[ℝ]ℝ) (sy:∀ u v,R u v=R v u) (h:∃ l:V→ₗ[ℝ](Fin 5→ℝ),∀ u,l u=0→0≤R u u) (e:ℕ→V) (p:psd 5 fun i j=> -R (e i) (e j)-kd i j) (u):0≤R u u+∑ i∈range 5,R (e i) u^2 := by
  obtain ⟨l,h⟩:=h
  --> l : V →ₗ[ℝ] Fin 5 → ℝ;  h : ∀ (u : V), l u = 0 → 0 ≤ (R u) u
  let T:=Fintype.linearCombination ℝ fun i:Fin 5=>e i
  have q (x):R (T x) (T x)+∑ i,x i^2≤0 := by
    have:=p fun i=>if h:i<5 then x ⟨i,h⟩ else 0
    --> this : 0 ≤ ∑ i ∈ range 5, ∑ j ∈ range 5, (if h : i < 5 then x ⟨i, h⟩ else 0) * (fun i j => -(R (e i)) (e j) - kd i j) i j * if h : j < 5 then x ⟨j, h⟩ else 0
    simp [sum_range_succ,kd,T,Fintype.linearCombination_apply,Fin.sum_univ_five] at this ⊢;linarith
  obtain ⟨x,a⟩:=LinearMap.surjective_of_injective (f:=l∘ₗT) ((injective_iff_map_eq_zero _).2 fun x z=>funext fun i=>by
    --> x : Fin 5 → ℝ;  z : (l ∘ₗ T) x = 0;  i : Fin 5  ⊢ x i = 0 i
    have:=single_le_sum (fun i _=>sq_nonneg (x i)) (mem_univ i)
    --> this : x i ^ 2 ≤ ∑ x_1, x x_1 ^ 2
    exact sq_eq_zero_iff.1 (le_antisymm (by linarith [q x,h (T x) z]) (sq_nonneg _))) (l u)
  --> x : Fin 5 → ℝ;  a : (l ∘ₗ T) x = l u
  have b:=h (u-T x) (by rw [map_sub,←a];/-> ⊢ (l ∘ₗ T) x - l (T x) = 0 -/ exact sub_self _)
  --> b : 0 ≤ (R (u - T x)) (u - T x)
  simp only [map_sub,LinearMap.sub_apply,sy u (T x)] at b
  --> b : 0 ≤ (R u) u - (R (T x)) u - ((R (T x)) u - (R (T x)) (T x))
  have c:R (T x) u=∑ i,x i*R (e i) u:=by simp [T,Fintype.linearCombination_apply]
  have d:=sum_nonneg (s:=univ) fun i _=>sq_nonneg (x i+R (e i) u)
  --> d : 0 ≤ ∑ i, (x i + (R (e ↑i)) u) ^ 2
  simp only [add_sq,sum_add_distrib,mul_assoc,←mul_sum] at d
  --> d : 0 ≤ ∑ x_1, x x_1 ^ 2 + 2 * ∑ i, x i * (R (e ↑i)) u + ∑ x, (R (e ↑x)) u ^ 2
  rw [sum_range];/-> ⊢ 0 ≤ (R u) u + ∑ i, (R (e ↑i)) u ^ 2 -/ linarith [q x]
lemma psc {n f g} (h:psd n f) (e:∀ i<n,∀ j<n,f i j=g i j):psd n g:=fun x=>(h x).trans_eq (sum_congr rfl fun i a=>sum_congr rfl fun j b=>by rw [e i (mem_range.1 a) j (mem_range.1 b)])
variable [OK]
def Rf (o:ℕ):WS→ₗ[ℝ]WS→ₗ[ℝ]ℝ:=(opc o 0•ip+opc o 1•Bw (pW (w:=1) (by omega))+opc o 2•Bw (pW (w:=2) (by omega))).compl₁₂ va va+opc o 3•∑ k,ip.compl₁₂ (de k) (de k)
def Un (w:ℕ) (u v:WS):ℝ:=∫ x,Wf w x*((va u).1 x*(va v).1 x)
lemma Rfe (o u v):Rf o u v=opc o 0*ip (va u) (va v)+opc o 1*Un 1 u v+opc o 2*Un 2 u v+opc o 3*∑ k,ip (de k u) (de k v):=by simp [Rf,Un,Bwe]
lemma Rfs (o u v):Rf o u v=Rf o v u:=by simp only [Rfe,Un,ipe,mul_comm]
lemma Unb {w} (a:w<3) (h:okU w) (u):Cn u (ez (wp w)) 1≤Un w u u+4*eps w*Kn u ∧ Un w u u≤1.002*Cn u (ez (wp w)) 1+0.005*ip (va u) (va u) := by
  have G:=(gs' (va u)).mul (gs' (va u))
  --> G : GD fun x => ↑(va u) x * ↑(va u) x
  have I0:Integrable _ volume:=G.int
  --> I0 : Integrable (fun x => ↑(va u) x * ↑(va u) x) volume
  have I1:=int_div I0 G.bd (ez (wp w)) 1 (by omega)
  --> I1 : Integrable (fun x => ↑(va u) x * ↑(va u) x / ‖x - ez (wp w)‖ ^ 1) volume
  have I2:=(int_div I0 G.bd (ez (wp w)) 2 le_rfl).const_mul (eps w)
  --> I2 : Integrable (fun x => eps w * (↑(va u) x * ↑(va u) x / ‖x - ez (wp w)‖ ^ 2)) volume
  have I3:Integrable _ volume:=(G.pm (pW a)).int
  --> I3 : Integrable (fun x => Wf w x * (↑(va u) x * ↑(va u) x)) volume
  have A:=(Measure.ae_ne volume (ez (wp w))).mono fun x z=>Ub h (norm_pos_iff.2 (sub_ne_zero.2 z))
  --> A : ∀ᵐ (x : Space), 1 / ‖x - ez (wp w)‖ ≤ UU w ‖x - ez (wp w)‖ + eps w / ‖x - ez (wp w)‖ ^ 2 ∧ UU w ‖x - ez (wp w)‖ ≤ 1.002 / ‖x - ez (wp w)‖ + 5e-3
  have b:=integral_mono_ae I1 (I3.fun_add I2) (A.mono fun x z=>by unfold Wf;/-> x : Space;  z : 1 / ‖x - ez (wp w)‖ ≤ UU w ‖x - ez (wp w)‖ + eps w / ‖x - ez (wp w)‖ ^ 2 ∧ UU w ‖x - ez (wp w)‖ ≤ 1.002 / ‖x - ez (wp w)‖ + 5e-3  ⊢ (fun x => ↑(va u) x * ↑(va u) x / ‖x - ez (wp w)‖ ^ 1) x ≤ (fun i => UU w ‖i - ez (wp w)‖ * (↑(va u) i * ↑(va u) i) + eps w * (↑(va u) i * ↑(va u) i / ‖i - ez (wp w)‖ ^ 2)) x -/ linear_combination mul_le_mul_of_nonneg_right z.1 (mul_self_nonneg ((va u).1 x)))
  --> b : ∫ (x : Space), ↑(va u) x * ↑(va u) x / ‖x - ez (wp w)‖ ^ 1 ≤ ∫ (x : Space), Wf w x * (↑(va u) x * ↑(va u) x) + eps w * (↑(va u) x * ↑(va u) x / ‖x - ez (wp w)‖ ^ 2)
  have c:=integral_mono_ae I3 ((I1.const_mul 1.002).fun_add (I0.const_mul 0.005)) (A.mono fun x z=>by unfold Wf;/-> x : Space;  z : 1 / ‖x - ez (wp w)‖ ≤ UU w ‖x - ez (wp w)‖ + eps w / ‖x - ez (wp w)‖ ^ 2 ∧ UU w ‖x - ez (wp w)‖ ≤ 1.002 / ‖x - ez (wp w)‖ + 5e-3  ⊢ (fun x => UU w ‖x - ez (wp w)‖ * (↑(va u) x * ↑(va u) x)) x ≤ (fun i => 1.002 * (↑(va u) i * ↑(va u) i / ‖i - ez (wp w)‖ ^ 1) + 5e-3 * (↑(va u) i * ↑(va u) i)) x -/ linear_combination mul_le_mul_of_nonneg_right z.2 (mul_self_nonneg ((va u).1 x)))
  --> c : ∫ (x : Space), Wf w x * (↑(va u) x * ↑(va u) x) ≤ ∫ (x : Space), 1.002 * (↑(va u) x * ↑(va u) x / ‖x - ez (wp w)‖ ^ 1) + 5e-3 * (↑(va u) x * ↑(va u) x)
  rw [integral_add I3 I2,integral_const_mul] at b
  --> b : … ≤ (∫ (a : Space), Wf w a * (↑(va u) a * ↑(va u) a)) + eps w * ∫ (a : Space), ↑(va u) a * ↑(va u) a / ‖a - ez (wp w)‖ ^ 2
  rw [integral_add (I1.const_mul _) (I0.const_mul _),integral_const_mul,integral_const_mul,←ipe] at c
  --> c : … ≤ (1.002 * ∫ (a : Space), ↑(va u) a * ↑(va u) a / ‖a - ez (wp w)‖ ^ 1) + 5e-3 * (ip (va u)) (va u)
  have d:=mul_le_mul_of_nonneg_left (har2 u (ez (wp w))) h.1.le
  --> d : eps w * Cn u (ez (wp w)) 2 ≤ eps w * (4 * Kn u)
  refine ⟨?_,c⟩;unfold Cn Un at *;/-> d : eps w * ∫ (x : Space), ↑(va u) x * ↑(va u) x / ‖x - ez (wp w)‖ ^ 2 ≤ eps w * (4 * Kn u)  ⊢ ∫ (x : Space), ↑(va u) x * ↑(va u) x / ‖x - ez (wp w)‖ ^ 1 ≤ (∫ (x : Space), Wf w x * (↑(va u) x * ↑(va u) x)) + 4 * eps w * Kn u -/ linarith
lemma Rpos {c} (h:c<2):∃ l:WS→ₗ[ℝ](Fin 5→ℝ),∀ u,l u=0→0≤Rf (2+c) u u := by
  have K (u):0≤Kn u:=sum_nonneg fun _ _=>ip0 _
  interval_cases c
  --> h : 0 < 2  ⊢ ∃ l, ∀ (u : ↥WS), l u = 0 → 0 ≤ ((Rf (2 + 0)) u) u
  · refine (hyd2 (ez (wp 1)) (c:=1/2.6722) (by norm_num)).imp fun l h u z=>?_
    --> l : ↥WS →ₗ[ℝ] Fin 5 → ℝ
    --> h : ∀ (u : ↥WS), l u = 0 → 6 * (1 / 2.6722 / (1 / 2.6722) ^ 3 * Cn u (ez (wp 1)) 1) ≤ 1 / 2.6722 * (1 / 2.6722) * (1 / (1 / 2.6722) ^ 3 * Kn u) + 1 / (1 / 2.6722) ^ 3 * (ip (va u)) (va u)
    --> u : ↥WS;  z : l u = 0
    rw [Rfe,←Kn];have:=h u z;norm_num [opc,opA] at this ⊢
    --> this : 6 * (178516321 / 25000000 * Cn u (ez (wp 1)) 1) ≤ 25000000 / 178516321 * (2385156564881 / 125000000000 * Kn u) + 2385156564881 / 125000000000 * (ip (va u)) (va u)
    --> ⊢ 0 ≤ 3159 / 1000 * (ip (va u)) (va u) + -(7 * Un 1 u u) + (7 / 16 - 28 * eps 1) * Kn u
    linarith [(Unb (by omega) OK.u1 u).2,K u,ip0 (va u),mul_le_mul_of_nonneg_right OK.w0.2.2.2.1 (K u)]
  --> h : 1 < 2  ⊢ ∃ l, ∀ (u : ↥WS), l u = 0 → 0 ≤ ((Rf (2 + 1)) u) u
  · refine (hyd2 (ez (wp 2)) (c:=1/2.674) (by norm_num)).imp fun l h u z=>?_
    --> l : ↥WS →ₗ[ℝ] Fin 5 → ℝ
    --> h : ∀ (u : ↥WS), l u = 0 → 6 * (1 / 2.674 / (1 / 2.674) ^ 3 * Cn u (ez (wp 2)) 1) ≤ 1 / 2.674 * (1 / 2.674) * (1 / (1 / 2.674) ^ 3 * Kn u) + 1 / (1 / 2.674) ^ 3 * (ip (va u)) (va u)
    --> u : ↥WS;  z : l u = 0
    rw [Rfe,←Kn];have:=h u z;norm_num [opc,opB] at this ⊢
    --> this : 6 * (1787569 / 250000 * Cn u (ez (wp 2)) 1) ≤ 250000 / 1787569 * (2389979753 / 125000000 * Kn u) + 2389979753 / 125000000 * (ip (va u)) (va u)
    --> ⊢ 0 ≤ 113 / 250 * (ip (va u)) (va u) + -Un 2 u u + (1 / 16 - 4 * eps 2) * Kn u
    linarith [(Unb (by omega) OK.u2 u).2,K u,ip0 (va u),mul_le_mul_of_nonneg_right OK.w0.2.2.2.2 (K u)]
lemma R123 (u v):Rf 1 u v=Rf 2 u v+Rf 3 u v:=by simp [Rfe,opc];/-> ⊢ (opA 0 + opB 0) * (ip (va u)) (va v) + (opA 1 + opB 1) * Un 1 u v + (opA 2 + opB 2) * Un 2 u v + (opA 3 + opB 3) * ∑ k, (ip ((de k) u)) ((de k) v) = opA 0 * (ip (va u)) (va v) + opA 1 * Un 1 u v + opA 2 * Un 2 u v + opA 3 * ∑ k, (ip ((de k) u)) ((de k) v) + (opB 0 * (ip (va u)) (va v) + opB 1 * Un 1 u v + opB 2 * Un 2 u v + opB 3 * ∑ k, (ip ((de k) u)) ((de k) v)) -/ ring
def h1 (u:WS):ℝ:=Kn u/2-7*Cn u 0 1-Cn u (ez 1.4) 1
lemma Rh (u):Rf 1 u u≤h1 u+3.611*ip (va u) (va u) := by
  have a:=(Unb (by omega) OK.u1 u).1;have b:=(Unb (by omega) OK.u2 u).1
  --> a : Cn u (ez (wp 1)) 1 ≤ Un 1 u u + 4 * eps 1 * Kn u
  --> b : Cn u (ez (wp 2)) 1 ≤ Un 2 u u + 4 * eps 2 * Kn u
  rw [Rfe,←Kn];norm_num [opc,opA,opB,wp,h1] at a b ⊢;/-> a : Cn u 0 1 ≤ Un 1 u u + 4 * eps 1 * Kn u;  b : Cn u (ez (7 / 5)) 1 ≤ Un 2 u u + 4 * eps 2 * Kn u  ⊢ 3611 / 1000 * (ip (va u)) (va u) + -(7 * Un 1 u u) + -Un 2 u u + (7 / 16 - 28 * eps 1 + (1 / 16 - 4 * eps 2)) * Kn u ≤ Kn u / 2 - 7 * Cn u 0 1 - Cn u (ez (7 / 5)) 1 + 3611 / 1000 * (ip (va u)) (va u) -/ linarith
def gf (s m:ℕ):=pr (pe s m) (px s m) (py s m) (pz s m)
def Pw (s m:ℕ):WS:=if h:0<ea (pe s m) then ⟨(⟨gf s m,gpr h _ _ _⟩,fun c=>⟨_,gdp h c (px s m) (py s m) (pz s m)⟩),fun c=>ldp _ _ _ _ c⟩ else 0
def Ig (s o m:ℕ):GS:=if h:0<ea (pe s m) then ⟨It s o m,gitm h _ _ _ _⟩ else 0
lemma Ig0 (s m):Ig s 0 m=va (Pw s m) := by
  unfold Ig Pw;split_ifs
  --> h✝ : 0 < ea (pe s m)
  --> ⊢ ⟨It s 0 m, ⋯⟩ = va ⟨(⟨gf s m, ⋯⟩, fun c => ⟨dp d1 (pe s m) (px s m) (py s m) (pz s m) c, ⋯⟩), ⋯⟩
  · ext x;/-> x : Space  ⊢ ↑⟨It s 0 m, ⋯⟩ x = ↑(va ⟨(⟨gf s m, ⋯⟩, fun c => ⟨dp d1 (pe s m) (px s m) (py s m) (pz s m) c, ⋯⟩), ⋯⟩) x -/ simp [It,itme,opc,va,gf]
  --> h✝ : ¬0 < ea (pe s m)  ⊢ 0 = va 0
  · simp
lemma IgR (s o m u):ip (Ig s o m) (va u)=Rf o (Pw s m) u := by
  by_cases h:0<ea (pe s m);swap;/-> h : ¬0 < ea (pe s m) -/ simp [Ig,Pw,h]
  --> h : 0 < ea (pe s m)
  let D (c):GS:=⟨_,gdp2 h c (px s m) (py s m) (pz s m)⟩
  let V (w) (a:w<3):GS:=⟨_,(gs' (va (Pw s m))).pm (pW a)⟩
  have a:Ig s o m=opc o 0•va (Pw s m)+opc o 1•V 1 (by omega)+opc o 2•V 2 (by omega)-opc o 3•∑ c,D c := by
    ext x;simp [Ig,V,D,Pw,h,It,itme,va,gf];/-> x : Space  ⊢ (opc o 0 + opc o 1 * Wf 1 x + opc o 2 * Wf 2 x) * pr (pe s m) (px s m) (py s m) (pz s m) x = opc o 0 * pr (pe s m) (px s m) (py s m) (pz s m) x + opc o 1 * (Wf 1 x * pr (pe s m) (px s m) (py s m) (pz s m) x) + opc o 2 * (Wf 2 x * pr (pe s m) (px s m) (py s m) (pz s m) x) -/ ring
  have b (w a):ip (V w a) (va u)=Un w (Pw s m) u:=by rw [ipe];/-> ⊢ ∫ (x : Space), ↑(V w a) x * ↑(va u) x = Un w (Pw s m) u -/ exact icg fun x=>mul_assoc ..
  have c (c):ip (D c) (va u)= -ip (de c (Pw s m)) (de c u) := by
    have l:LD (ek c) (de c (Pw s m)).1 (D c).1:=by rw [Pw,dif_pos h];/-> ⊢ LD (ek c) ↑((de c) ⟨(⟨gf s m, ⋯⟩, fun c => ⟨dp d1 (pe s m) (px s m) (py s m) (pz s m) c, ⋯⟩), ⋯⟩) ↑(D c) -/ exact ldp2 _ _ _ _ c
    have I (f g:GS):Integrable fun x=>f.1 x*g.1 x:=((gs' f).mul g.2).int
    have:=(l.mul (wld u c)).int (I _ _) ((I _ _).fun_add (I _ _))
    --> this : ∫ (x : Space), ↑(D c) x * ↑(va u) x + ↑((de c) (Pw s m)) x * ↑((de c) u) x ∂volume = 0
    rw [integral_add (I _ _) (I _ _)] at this;rw [ipe,ipe];/-> this : (∫ (a : Space), ↑(D c) a * ↑(va u) a) + ∫ (a : Space), ↑((de c) (Pw s m)) a * ↑((de c) u) a = 0  ⊢ ∫ (x : Space), ↑(D c) x * ↑(va u) x = -∫ (x : Space), ↑((de c) (Pw s m)) x * ↑((de c) u) x -/ linarith
  simp [a,b,c,Rfe]
def Ew (s l:ℕ):WS:=∑ t∈range (ln s l),lc s (lo s l+t)•Pw s (Numerics.lp s (lo s l+t))
def Vv (s v:ℕ):GS:=∑ t∈range (ln s (vl s v)),lc s (lo s (vl s v)+t)•Ig s (vo s v) (vp s v t)
lemma VR (s v u):ip (Vv s v) (va u)=Rf (vo s v) (Ew s (vl s v)) u:=by simp [Vv,Ew,IgR,vp]
lemma V0 {s v} (h:vo s v=0):Vv s v=va (Ew s (vl s v)):=by simp [Vv,Ew,h,Ig0,vp]
lemma Ge {s} (h:ok1a s) {u v} (a:u<3*n1 s+10) (b:v<3*n1 s+10):G s u v=ip (Vv s u) (Vv s v) := by
  rw [Vv,map_sum,LinearMap.sum_apply];simp only [G,GH,GI]
  --> ⊢ ∑ t ∈ range (ln s (vl s u)), lc s (lo s (vl s u) + t) * ∑ t_1 ∈ range (ln s (vl s v)), lc s (lo s (vl s v) + t_1) * gi s (iid s (vo s u) (Numerics.lp s (lo s (vl s u) + t))) (iid s (vo s v) (Numerics.lp s (lo s (vl s v) + t_1))) = ∑ d ∈ range (ln s (vl s u)), (ip (lc s (lo s (vl s u) + d) • Ig s (vo s u) (vp s u d))) (Vv s v)
  refine sum_congr rfl fun t p=>?_
  --> t : ℕ;  p : t ∈ range (ln s (vl s u))
  --> ⊢ … = (ip (lc s (lo s (vl s u) + t) • Ig s (vo s u) (vp s u t))) (Vv s v)
  rw [map_smul,LinearMap.smul_apply,smul_eq_mul,Vv,map_sum];refine congrArg _ (sum_congr rfl fun r q=>?_)
  --> r : ℕ;  q : r ∈ range (ln s (vl s v))
  --> ⊢ lc s (lo s (vl s v) + r) * gi s … (iid s (vo s v) (Numerics.lp s (lo s (vl s v) + r))) = (ip (Ig s (vo s u) (vp s u t))) (lc s (lo s (vl s v) + r) • Ig s (vo s v) (vp s v r))
  obtain ⟨a,c,d⟩:=h.1 u a t (mem_range.1 p);obtain ⟨b,e,f⟩:=h.1 v b r (mem_range.1 q)
  --> a : iop s (iid s (vo s u) (vp s u t)) = vo s u;  c : ipr s (iid s (vo s u) (vp s u t)) = vp s u t
  --> d : 0 < ea (pe s (vp s u t));  b : iop s (iid s (vo s v) (vp s v r)) = vo s v
  --> e : ipr s (iid s (vo s v) (vp s v r)) = vp s v r;  f : 0 < ea (pe s (vp s v r))
  rw [map_smul,smul_eq_mul,←vp,←vp,igi (by rwa [c]) (by rwa [e]),a,b,c,e,ipe,Ig,Ig,dif_pos d,dif_pos f]
lemma Vg {s m} (h:ok1a s) (a:m<M s):(Vv s m).1=gf s m := by
  obtain ⟨b,c,d,e,f⟩:=h.2.1 m a
  --> b : ln s m = 1;  c : Numerics.lp s (lo s m) = m;  d : lc s (lo s m) = 1;  e : eb (pe s m) = 0
  --> f : 0.2 < ea (pe s m)
  have:0<ea (pe s m):=by linarith
  rw [V0 (by simp [vo,a]),show vl s m=m by unfold vl n1;grind];/-> ⊢ ↑(va (Ew s m)) = gf s m -/ simp [Ew,b,c,d,Pw,this,va]
lemma R10 {s} (h:ok1a s) (k:ok1 s) (u):0≤Rf 1 u u+∑ i∈range 10,ip (Vv s (M s+i)) (va u)^2 := by
  have N:n1 s=M s+10:=rfl
  have q (c) (z:c<2):0≤Rf (2+c) u u+∑ i∈range 5,ip (Vv s (M s+(5*c+i))) (va u)^2 := by
    have e {i} (a:i<5) (u):ip (Vv s (M s+(5*c+i))) (va u)=Rf (2+c) (Ew s (M s+(5*c+i))) u := by
      rw [VR,show vo s (M s+(5*c+i))=2+c by unfold vo;split_ifs <;> omega,vl,if_pos (by omega)]
    rw [sum_congr rfl fun i a=>by rw [e (mem_range.1 a)]]
    --> ⊢ 0 ≤ ((Rf (2 + c)) u) u + ∑ i ∈ range 5, ((Rf (2 + c)) (Ew s (M s + (5 * c + i)))) u ^ 2
    refine codim _ (Rfs _) (Rpos z) _ (psc (k.2.1 c z) fun i a j b=>?_) u
    --> i : ℕ;  a : i < 5;  j : ℕ;  b : j < 5
    --> ⊢ -G s (M s + (5 * c + i)) (3 * n1 s + (5 * c + j)) - kd i j = -… (Ew s (M s + (5 * c + j))) - kd i j
    rw [Ge h (by omega) (by omega),V0 (v:=3*_+_) (by unfold vo;split_ifs <;> omega),e a,show vl s (3*n1 s+(5*c+j))=M s+(5*c+j) by unfold vl;/-> ⊢ (if 3 * n1 s + (5 * c + j) < 2 * n1 s then 3 * n1 s + (5 * c + j) else if 3 * n1 s + (5 * c + j) < 3 * n1 s then 3 * n1 s + (5 * c + j) - n1 s else 3 * n1 s + (5 * c + j) - 3 * n1 s + M s) = M s + (5 * c + j) -/ split_ifs <;> omega]
  have a:=q 0 (by omega);have b:=q 1 (by omega)
  --> a : 0 ≤ ((Rf (2 + 0)) u) u + ∑ i ∈ range 5, (ip (Vv s (M s + (5 * 0 + i)))) (va u) ^ 2
  --> b : 0 ≤ ((Rf (2 + 1)) u) u + ∑ i ∈ range 5, (ip (Vv s (M s + (5 * 1 + i)))) (va u) ^ 2
  rw [R123,sum_range_add _ 5 5];simp only [mul_zero,zero_add,mul_one] at a b;/-> a : 0 ≤ ((Rf (2 + 0)) u) u + ∑ x ∈ range 5, (ip (Vv s (M s + x))) (va u) ^ 2;  b : 0 ≤ ((Rf (2 + 1)) u) u + ∑ x ∈ range 5, (ip (Vv s (M s + (5 + x)))) (va u) ^ 2  ⊢ 0 ≤ ((Rf 2) u) u + ((Rf 3) u) u + (∑ x ∈ range 5, (ip (Vv s (M s + x))) (va u) ^ 2 + ∑ x ∈ range 5, (ip (Vv s (M s + (5 + x)))) (va u) ^ 2) -/ linarith
def qf (n:ℕ) (t:ℕ→ℝ) (f:ℕ→ℕ→ℝ):ℝ:=∑ i∈range n,∑ j∈range n,t i*f i j*t j
lemma qsub (n t f g):qf n t (fun i j=>f i j-g i j)=qf n t f-qf n t g:=by simp [qf,mul_sub,sub_mul]
lemma qadd (n t f g):qf n t (fun i j=>f i j+g i j)=qf n t f+qf n t g:=by simp [qf,mul_add,add_mul,sum_add_distrib]
lemma qcm (n t f c):qf n t (fun i j=>c*f i j)=c*qf n t f:=by simp only [qf,mul_sum];congr! 2;/-> a✝¹ : x✝¹ ∈ range n;  a✝ : x✝ ∈ range n  ⊢ t x✝¹ * (c * f x✝¹ x✝) * t x✝ = c * (t x✝¹ * f x✝¹ x✝ * t x✝) -/ ring
lemma qsum (n t) (S:Finset ℕ) (f:ℕ→ℕ→ℕ→ℝ):qf n t (fun i j=>∑ k∈S,f k i j)=∑ k∈S,qf n t (f k):=by simp only [qf,mul_sum,sum_mul];/-> ⊢ ∑ x ∈ range n, ∑ x_1 ∈ range n, ∑ i ∈ S, t x * f i x x_1 * t x_1 = ∑ k ∈ S, ∑ i ∈ range n, ∑ j ∈ range n, t i * f k i j * t j -/ exact sum_comm_cycle
lemma qmul (n t) (f g:ℕ→ℝ):qf n t (fun i j=>f i*g j)=(∑ i∈range n,t i*f i)*∑ i∈range n,t i*g i:=by rw [sum_mul_sum,qf];congr! 2;/-> a✝¹ : x✝¹ ∈ range n;  a✝ : x✝ ∈ range n  ⊢ t x✝¹ * (f x✝¹ * g x✝) * t x✝ = t x✝¹ * f x✝¹ * (t x✝ * g x✝) -/ ring
lemma qkd (n t) (f:ℕ→ℝ):qf n t (fun i j=>kd i j*f i)=∑ i∈range n,f i*t i^2:=sum_congr rfl fun i h=>by simp [kd,mem_range.1 h];/-> ⊢ t i * f i * t i = f i * t i ^ 2 -/ ring
lemma qip (n t) (f g:ℕ→GS):qf n t (fun i j=>ip (f i) (g j))=ip (∑ i∈range n,t i•f i) (∑ i∈range n,t i•g i) := by
  rw [map_sum ip,LinearMap.sum_apply,qf];simp only [map_sum,map_smul,LinearMap.smul_apply,smul_eq_mul];congr! 2;/-> a✝¹ : x✝¹ ∈ range n;  a✝ : x✝ ∈ range n  ⊢ t x✝¹ * (ip (f x✝¹)) (g x✝) * t x✝ = t x✝ * (t x✝¹ * (ip (f x✝¹)) (g x✝)) -/ ring
lemma one {s} (h:ok1a s) (k:ok1 s) (u:WS) (y:ℕ→ℝ) (Y:∀ m<M s,ip (Vv s m) (va u)=∑ a∈range (M s),L s m a*y a):∑ a∈range (M s),dd s a*y a^2≤h1 u+(3.611+delta s)*ip (va u) (va u) := by
  have N:n1 s=M s+10:=rfl
  obtain ⟨t,t1,t2⟩:∃ t:ℕ→ℝ,(∀ a<M s,t a=y a)∧∀ i,t (M s+i)=ip (Vv s (M s+i)) (va u):=⟨fun a=>if a<M s then y a else ip (Vv s a) (va u),by simp +contextual,by simp⟩
  let ρ (a):=Vv s (n1 s+a)+∑ i∈range (n1 s),BB s a i•Vv s i
  let B (a b):=if b<M s then ∑ i∈range (M s),BB s a i*L s i b else BB s a b
  let f (i a):=kd a (M s+i)-ip (Vv s (M s+i)) (va (Ew s (n1 s+a)))
  have p:0≤qf (n1 s) t fun a b=>(-1/delta s)*ip (ρ a) (ρ b)-2*B a b-ip (Vv s (n1 s+a)) (va (Ew s (n1 s+b)))-∑ i∈range 10,f i a*f i b-kd a b*(if a<M s then dd s a else 0) := by
    refine psc k.2.2 (fun a p b q=>?_) t
    --> a : ℕ;  p : a < n1 s;  b : ℕ;  q : b < n1 s
    --> ⊢ F s a b = -1 / delta s * (ip (ρ a)) (ρ b) - 2 * B a b - (ip (Vv s (n1 s + a))) (va (Ew s (n1 s + b))) - ∑ i ∈ range 10, f i a * f i b - kd a b * if a < M s then dd s a else 0
    have r {v} (z:v<2*n1 s):RH s a v=ip (ρ a) (Vv s v) := by
      rw [RH,Ge h (by omega) (by omega),sum_congr rfl fun i z=>by rw [Ge h (by have:=mem_range.1 z;omega) (by omega)]];/-> ⊢ (ip (Vv s (n1 s + a))) (Vv s v) + ∑ i ∈ range (n1 s), BB s a i * (ip (Vv s i)) (Vv s v) = (ip (ρ a)) (Vv s v) -/ simp [ρ]
    have e {a v} (p:a<n1 s) (z:v<2*n1 s):G s v (2*n1 s+a)=ip (Vv s v) (va (Ew s (n1 s+a))) := by
      rw [Ge h (by omega) (by omega),V0 (v:=2*_+_) (by unfold vo;split_ifs <;> omega),show vl s (2*n1 s+a)=n1 s+a by unfold vl;/-> ⊢ (if 2 * n1 s + a < 2 * n1 s then 2 * n1 s + a else if 2 * n1 s + a < 3 * n1 s then 2 * n1 s + a - n1 s else 2 * n1 s + a - 3 * n1 s + M s) = n1 s + a -/ split_ifs <;> omega]
    rw [F,e q (by omega),r (by omega)]
    refine congrArg₂ _ (congrArg₂ _ (congrArg₂ _ (congrArg₂ _ ?_ rfl) rfl) (sum_congr rfl fun i z=>?_)) rfl
    --> ⊢ -((ip (ρ a)) (Vv s (n1 s + b)) + ∑ i ∈ range (n1 s), BB s b i * RH s a i) / delta s = -1 / delta s * (ip (ρ a)) (ρ b)
    · rw [sum_congr rfl fun i z=>by rw [r (by have:=mem_range.1 z;/-> i : ℕ;  z : i ∈ range (n1 s);  this : i < n1 s  ⊢ i < 2 * n1 s -/ omega)]]
      --> ⊢ -((ip (ρ a)) (Vv s (n1 s + b)) + ∑ i ∈ range (n1 s), BB s b i * (ip (ρ a)) (Vv s i)) / delta s = -1 / delta s * (ip (ρ a)) (ρ b)
      generalize ρ a=z;simp only [ρ,map_add,map_sum,map_smul,smul_eq_mul];/-> z : ↥GS  ⊢ -((ip z) (Vv s (n1 s + b)) + ∑ i ∈ range (n1 s), BB s b i * (ip z) (Vv s i)) / delta s = -1 / delta s * ((ip z) (Vv s (n1 s + b)) + ∑ i ∈ range (n1 s), BB s b i * (ip z) (Vv s i)) -/ ring
    --> i : ℕ;  z : i ∈ range 10
    --> ⊢ (kd a (M s + i) - G s (M s + i) (2 * n1 s + a)) * (kd b (M s + i) - G s (M s + i) (2 * n1 s + b)) = f i a * f i b
    · rw [mem_range] at z;/-> z : i < 10 -/ rw [e p (by omega),e q (by omega)]
  rw [qsub,qsub,qsub,qsub,qcm,qcm,qip,qip,qkd,qsum] at p;simp only [qmul] at p
  --> p : 0 ≤ -1 / delta s * (ip (∑ i ∈ range (n1 s), t i • ρ i)) (∑ i ∈ range (n1 s), t i • ρ i) - 2 * qf (n1 s) t B - (ip (∑ i ∈ range (n1 s), t i • Vv s (n1 s + i))) (∑ i ∈ range (n1 s), t i • va (Ew s (n1 s + i))) - ∑ x ∈ range 10, (∑ i ∈ range (n1 s), t i * f x i) * ∑ i ∈ range (n1 s), t i * f x i - ∑ i ∈ range (n1 s), (if i < M s then dd s i else 0) * t i ^ 2
  let η:=∑ a∈range (n1 s),t a•Ew s (n1 s+a)
  have e0:∑ a∈range (n1 s),t a•va (Ew s (n1 s+a))=va η:=by simp [η]
  have e1 (u):ip (∑ a∈range (n1 s),t a•Vv s (n1 s+a)) (va u)=Rf 1 η u := by
    simp only [η,map_sum,map_smul,LinearMap.sum_apply,LinearMap.smul_apply];refine sum_congr rfl fun a z=>?_
    --> a : ℕ;  z : a ∈ range (n1 s)
    --> ⊢ t a • (ip (Vv s (n1 s + a))) (va u) = t a • ((Rf 1) (Ew s (n1 s + a))) u
    rw [mem_range] at z
    --> z : a < n1 s
    rw [VR,show vo s (n1 s+a)=1 by unfold vo;split_ifs <;> omega,vl,if_pos (by omega)]
  have e2 (i) (z:i∈range 10):∑ a∈range (n1 s),t a*f i a=ip (Vv s (M s+i)) (va (u-η)) := by
    have:M s+i<n1 s:=by rw [mem_range] at z;omega
    rw [show va (u-η)=va u-va η from rfl];/-> ⊢ ∑ a ∈ range (n1 s), t a * f i a = (ip (Vv s (M s + i))) (va u - va η) -/ simp [f,mul_sub,kd,this,t2,η]
  have e3:∑ a∈range (n1 s),(if a<M s then dd s a else 0)*t a^2=∑ a∈range (M s),dd s a*y a^2 := by
    rw [N,sum_range_add];/-> ⊢ ∑ x ∈ range (M s), (if x < M s then dd s x else 0) * t x ^ 2 + ∑ x ∈ range 10, (if M s + x < M s then dd s (M s + x) else 0) * t (M s + x) ^ 2 = ∑ a ∈ range (M s), dd s a * y a ^ 2 -/ simp [sum_range,t1]
  have e4 (a):∑ b∈range (n1 s),B a b*t b=∑ i∈range (n1 s),BB s a i*ip (Vv s i) (va u) := by
    rw [N,sum_range_add,sum_range_add];simp [sum_range,t1,t2,B,Y,mul_sum,sum_mul,mul_assoc];/-> ⊢ ∑ x, ∑ x_1, BB s a ↑x_1 * (L s ↑x_1 ↑x * y ↑x) = ∑ x, ∑ i, BB s a ↑x * (L s ↑x ↑i * y ↑i) -/ exact sum_comm
  have e5:ip (∑ a∈range (n1 s),t a•ρ a) (va u)=Rf 1 η u+qf (n1 s) t B := by
    simp only [←e1,qf,mul_assoc,←mul_sum,e4];/-> ⊢ … = (ip (∑ a ∈ range (n1 s), t a • Vv s (n1 s + a))) (va u) + ∑ x ∈ range (n1 s), t x * ∑ i ∈ range (n1 s), BB s x i * (ip (Vv s i)) (va u) -/ simp [ρ,sum_add_distrib]
  rw [e0,e1,e3,sum_congr (s₁:=range 10) rfl fun i z=>by rw [e2 i z,←sq]] at p
  --> p : 0 ≤ … - ((Rf 1) η) η - ∑ i ∈ range 10, (ip (Vv s (M s + i))) (va (u - η)) ^ 2 - ∑ a ∈ range (M s), dd s a * y a ^ 2
  generalize ∑ a∈range (n1 s),t a•ρ a=r at p e5
  --> r : ↥GS
  --> p : 0 ≤ -1 / delta s * (ip r) r - 2 * qf (n1 s) t B - ((Rf 1) η) η - … - ∑ a ∈ range (M s), dd s a * y a ^ 2
  --> e5 : (ip r) (va u) = ((Rf 1) η) u + qf (n1 s) t B
  have a:=R10 h k (u-η)
  --> a : 0 ≤ ((Rf 1) (u - η)) (u - η) + ∑ i ∈ range 10, (ip (Vv s (M s + i))) (va (u - η)) ^ 2
  have b:Rf 1 (u-η) (u-η)=Rf 1 u u-2*Rf 1 η u+Rf 1 η η:=by 
    have e:u=(u-η)+η:=(sub_add_cancel u η).symm
    generalize u-η=v at e ⊢
    --> v : ↥WS;  e : u = v + η  ⊢ ((Rf 1) v) v = ((Rf 1) u) u - 2 * ((Rf 1) η) u + ((Rf 1) η) η
    rw [e];simp only [map_add,LinearMap.add_apply,Rfs 1 v η];/-> ⊢ ((Rf 1) v) v = ((Rf 1) v) v + ((Rf 1) η) v + (((Rf 1) η) v + ((Rf 1) η) η) - 2 * (((Rf 1) η) v + ((Rf 1) η) η) + ((Rf 1) η) η -/ ring
  have d:=h.2.2.1
  --> d : 0 < delta s
  have c:=ip0 (r+delta s•va u)
  --> c : 0 ≤ (ip (r + delta s • va u)) (r + delta s • va u)
  simp only [map_add,map_smul,LinearMap.add_apply,LinearMap.smul_apply,smul_eq_mul,ips (va u) r] at c
  --> c : 0 ≤ (ip r) r + delta s * (ip r) (va u) + delta s * ((ip r) (va u) + delta s * (ip (va u)) (va u))
  have:-1/delta s*ip r r≤2*ip r (va u)+delta s*ip (va u) (va u):=by field_simp;/-> ⊢ -(ip r) r ≤ delta s * (2 * (ip r) (va u) + delta s * (ip (va u)) (va u)) -/ linarith only [c]
  linarith [Rh u]
structure Orb (s:ℕ) (o:ℕ→GS):Prop where
  g:∀ m<M s,∀ x,gf s m x=∑ a∈range (M s),L s m a*(o a).1 x
  inj:∀ x y:ℕ→ℝ,(∀ m<M s,∑ a∈range (M s),L s m a*x a=∑ a∈range (M s),L s m a*y a)→∀ a<M s,x a=y a
  le:∀ x:ℕ→ℝ,∫ r,(∑ a∈range (M s),x a*(o a).1 r)^2≤∑ a∈range (M s),x a^2
  h:∀ u,∑ a∈range (M s),dd s a*ip (o a) (va u)^2≤h1 u+(3.611+delta s)*ip (va u) (va u)
open Matrix in
lemma orb {s} (h:ok1a s) (k:ok1 s):∃ o,Orb s o := by
  let A:Matrix (Fin (M s)) (Fin (M s)) ℝ:=.of fun i j=>L s i j
  have ex {V:Type} [Zero V] (x:Fin (M s)→V):∃ y:ℕ→V,∀ i:Fin (M s),y i=x i:=⟨fun i=>if h:i<M s then x ⟨i,h⟩ else 0,by simp⟩
  have q {x y} (e:∀ i:Fin (M s),y i.1=x i):qf (M s) y (LLt s)=∑ a,(x ᵥ* A) a^2 := by
    unfold LLt;rw [qsum];simp only [qmul,sum_range,e,sq];/-> ⊢ ∑ i, (∑ x_1, x x_1 * L s ↑x_1 ↑i) * ∑ x_1, x x_1 * L s ↑x_1 ↑i = ∑ x_1, (x ᵥ* A) x_1 * (x ᵥ* A) x_1 -/ rfl
  have U:IsUnit A := by
    rw [←vecMul_injective_iff_isUnit];refine (injective_iff_map_eq_zero A.vecMulLinear).2 fun x (z:x ᵥ* A=0)=>?_
    --> x : Fin (M s) → ℝ;  z : x ᵥ* A = 0  ⊢ x = 0
    obtain ⟨y,e⟩:=ex x
    --> y : ℕ → ℝ;  e : ∀ (i : Fin (M s)), y ↑i = x i
    have p:0≤qf _ y _:=h.2.2.2.2 y
    --> p : 0 ≤ qf (M s) y fun i j => LLt s i j - kd i j * LLt s i i / 100000000000000
    simp only [mul_div_assoc] at p
    --> p : 0 ≤ qf (M s) y fun i j => LLt s i j - kd i j * (LLt s i i / 100000000000000)
    rw [qsub,qkd,q e,z,sum_range] at p;simp only [e] at p
    --> p : 0 ≤ ∑ a, 0 a ^ 2 - ∑ x_1, LLt s ↑x_1 ↑x_1 / 100000000000000 * x x_1 ^ 2
    ext i;by_contra n
    --> i : Fin (M s);  n : ¬x i = 0 i  ⊢ False
    have P (i:Fin (M s)):=h.2.2.2.1 i i.2
    --> P : ∀ (i : Fin (M s)), 0 < LLt s ↑i ↑i
    refine p.not_gt (sub_neg.2 (sum_lt_sum (fun i _=>?_) ⟨i,mem_univ _,?_⟩)) <;> have:=P i <;> rw [Pi.zero_apply,zero_pow two_ne_zero]
    --> n : ¬x i✝ = 0 i✝;  x✝ : i ∈ univ;  this : 0 < LLt s ↑i ↑i
    --> ⊢ 0 ≤ LLt s ↑i ↑i / 100000000000000 * x i ^ 2
    positivity;have:x i≠0:=n;/-> ⊢ 0 < LLt s ↑i ↑i / 100000000000000 * x i ^ 2 -/ positivity
  rw [isUnit_iff_isUnit_det] at U
  --> U : IsUnit A.det
  obtain ⟨o,e⟩:=ex fun a=>∑ m,A⁻¹ a m•Vv s m
  --> o : ℕ → ↥GS;  e : ∀ (i : Fin (M s)), o ↑i = ∑ m, A⁻¹ i m • Vv s ↑m
  have c (x:Fin (M s)→ℝ):∑ a,x a•o a=∑ m,(x ᵥ* A⁻¹) m•Vv s m := by
    simp only [e,smul_sum,vecMul,dotProduct,sum_smul,mul_smul];/-> ⊢ ∑ x_1, ∑ x_2, x x_1 • A⁻¹ x_1 x_2 • Vv s ↑x_2 = ∑ x_1, ∑ x_2, x x_2 • A⁻¹ x_2 x_1 • Vv s ↑x_1 -/ exact sum_comm
  have g (m) (z:m<M s):Vv s m=∑ a∈range (M s),L s m a•o a := by
    rw [sum_range];refine Eq.trans ?_ (c (A ⟨m,z⟩)).symm
    --> ⊢ Vv s m = ∑ m_1, (A ⟨m, z⟩ ᵥ* A⁻¹) m_1 • Vv s ↑m_1
    rw [←mul_apply_eq_vecMul,mul_nonsing_inv A U];/-> ⊢ Vv s m = ∑ m_1, 1 ⟨m, z⟩ m_1 • Vv s ↑m_1 -/ simp [Matrix.one_apply]
  refine ⟨o,fun m z x=>by simp [←Vg h z,g m z],fun x y p a z=>?_,fun x=>?_,fun u=>one h k u _ fun m z=>by simp [g m z]⟩
  --> x y : ℕ → ℝ;  p : ∀ m < M s, ∑ a ∈ range (M s), L s m a * x a = ∑ a ∈ range (M s), L s m a * y a
  --> a : ℕ;  z : a < M s  ⊢ x a = y a
  · simp only [sum_range] at p
    --> p : ∀ m < M s, ∑ i, L s m ↑i * x ↑i = ∑ i, L s m ↑i * y ↑i
    exact congrFun (mulVec_injective_iff_isUnit.2 ((isUnit_iff_isUnit_det A).2 U) (a₁:=fun i=>x i) (a₂:=fun i=>y i) (funext fun m=>p m m.2)) ⟨a,z⟩
  --> x : ℕ → ℝ  ⊢ ∫ (r : Space), (∑ a ∈ range (M s), x a * ↑(o a) r) ^ 2 ≤ ∑ a ∈ range (M s), x a ^ 2
  obtain ⟨y,f⟩:=ex ((fun i=>x i.1) ᵥ* A⁻¹)
  --> y : ℕ → ℝ;  f : ∀ (i : Fin (M s)), y ↑i = ((fun i => x ↑i) ᵥ* A⁻¹) i
  have p:0≤qf (M s) y fun i j=>LLt s i j-ip (Vv s i) (Vv s j):=psc k.1 (fun i a j b=>by rw [Ge h (by unfold n1;omega) (by unfold n1;omega)]) y
  rw [qsub,qip,q f,vecMul_vecMul,nonsing_inv_mul A U,vecMul_one] at p
  --> p : 0 ≤ ∑ a, x ↑a ^ 2 - (ip (∑ i ∈ range (M s), y i • Vv s i)) (∑ i ∈ range (M s), y i • Vv s i)
  simp only [sum_range,f,←c,ipe] at p
  --> p : 0 ≤ ∑ a, x ↑a ^ 2 - ∫ (x_1 : Space), ↑(∑ a, x ↑a • o ↑a) x_1 * ↑(∑ a, x ↑a • o ↑a) x_1
  simpa [sum_range,sq] using p
end Lo

end
noncomputable section
set_option maxHeartbeats 1000000
open MeasureTheory Numerics Finset Real

namespace Th
lemma schur {ι E} [AddCommGroup E] [Module ℝ E] (q:E→ₗ[ℝ]E→ₗ[ℝ]ℝ) (sy:∀ a b,q a b=q b a) (p:∀ a,0≤q a a) [Fintype ι] (v:ι→E):∃ (n:ℕ) (r:Fin n→ι→ℝ),∀ i j,q (v i) (v j)=∑ k,r k i*r k j := by
  have:(Matrix.of fun i j=>q (v i) (v j)).PosSemidef := by
    refine .of_dotProduct_mulVec_nonneg (by ext i j;simp [sy (v i)]) fun x=>(p (∑ i,x i•v i)).trans_eq ?_
    --> x : ι → ℝ
    --> ⊢ (q (∑ i, x i • v i)) (∑ i, x i • v i) = star x ⬝ᵥ (Matrix.of fun i j => (q (v i)) (v j)).mulVec x
    simp [dotProduct,Matrix.mulVec,mul_sum]
    --> ⊢ ∑ x_1, ∑ i, x x_1 * (x i * (q (v i)) (v x_1)) = ∑ i, ∑ i_1, x i * ((q (v i)) (v i_1) * x i_1)
    exact sum_congr rfl fun i _=>sum_congr rfl fun j _=>by rw [sy];/-> i : ι;  x✝¹ : i ∈ univ;  j : ι;  x✝ : j ∈ univ  ⊢ x i * (x j * (q (v i)) (v j)) = x i * ((q (v i)) (v j) * x j) -/ ring
  obtain ⟨n,r,h⟩:=Matrix.posSemidef_iff_eq_sum_vecMulVec.1 this
  --> n : ℕ;  r : Fin n → ι → ℝ
  --> h : (Matrix.of fun i j => (q (v i)) (v j)) = ∑ i, Matrix.vecMulVec (r i) (star (r i))
  exact ⟨n,r,fun i j=>by simpa [Matrix.sum_apply,Matrix.vecMulVec_apply] using congrFun₂ h i j⟩
variable {O E:Type} [MetricSpace O] [CompactSpace O] [MeasureSpace O] [BorelSpace O] [IsFiniteMeasure (volume:Measure O)] [NormedAddCommGroup E] [NormedSpace ℝ E] [CompleteSpace E]
def Ps (q:E→L[ℝ]E→L[ℝ]ℝ):Prop:=(∀ a b,q a b=q b a)∧∀ a,0≤q a a
lemma sch {ι} {q:E→L[ℝ]E→L[ℝ]ℝ} (p:Ps q) (S:Finset ι) (v:ι→E):∃ (n:ℕ) (r:Fin n→ι→ℝ),(∀ i∈S,q (v i) (v i)=∑ k,r k i^2)∧∀ x:ι→ℝ,q (∑ i∈S,x i•v i) (∑ i∈S,x i•v i)=∑ k,(∑ i∈S,x i*r k i)^2 := by
  classical
  obtain ⟨n,r,h⟩:=schur q.toLinearMap₁₂ p.1 p.2 fun i:S=>v i
  --> n : ℕ;  r : Fin n → ↥S → ℝ
  --> h : ∀ (i j : ↥S), ((ContinuousLinearMap.toLinearMap₁₂ q) (v ↑i)) (v ↑j) = ∑ k, r k i * r k j
  obtain ⟨r,h⟩:∃ r:Fin n→ι→ℝ,∀ i∈S,∀ j∈S,q (v i) (v j)=∑ k,r k i*r k j:=⟨fun k i=>if h:i∈S then r k ⟨i,h⟩ else 0,fun i a j b=>by simpa [a,b] using h ⟨i,a⟩ ⟨j,b⟩⟩
  refine ⟨n,r,fun i a=>by simp [h i a i a,sq],fun x=>?_⟩
  --> x : ι → ℝ
  simp only [sq,sum_mul_sum];rw [sum_comm,map_sum];refine sum_congr rfl fun i a=>?_
  --> i : ι;  a : i ∈ S
  --> ⊢ (q (∑ i ∈ S, x i • v i)) (x i • v i) = ∑ x_1, ∑ j ∈ S, x i * r x_1 i * (x j * r x_1 j)
  rw [sum_comm,map_sum,ContinuousLinearMap.sum_apply];refine sum_congr rfl fun j b=>?_
  --> j : ι;  b : j ∈ S  ⊢ (q (x j • v j)) (x i • v i) = ∑ x_1, x i * r x_1 i * (x j * r x_1 j)
  simp [h j b i a,mul_sum];/-> ⊢ ∑ i_1, x i * (x j * (r i_1 j * r i_1 i)) = ∑ x_1, x i * r x_1 i * (x j * r x_1 j) -/ exact sum_congr rfl fun _ _=>by ring
lemma ci {f:O→E} (h:Continuous f):Integrable f:=h.integrable_of_hasCompactSupport (.of_compactSpace _)
@[fun_prop] lemma cpi {Y:Type} [MetricSpace Y] [CompactSpace Y] {f:Y→O→ℝ} (h:Continuous fun p:Y×O=>f p.1 p.2):Continuous fun y=>∫ x,f y x := by
  simpa using continuous_parametric_integral_of_continuous (μ:=volume) (f:=f) h isCompact_univ
macro "cint":tactic=>`(tactic|all_goals try ((try intro _ _);(with_reducible refine ci ?_);fun_prop))
def Ci (o:C(O,ℝ)):C(O,E)→L[ℝ]E:=LinearMap.mkContinuous ⟨⟨fun f=>∫ x,o x•f x,fun f g=>by simp only [ContinuousMap.add_apply,smul_add];rw [integral_add];cint⟩,fun c f=>by simp [smul_comm _ c,integral_smul]⟩ (‖o‖*volume.real (Set.univ:Set O)) fun f=>by
  --> ⊢ ‖{ toFun := fun f => ∫ (x : O), o x • f x, map_add' := ⋯, map_smul' := ⋯ } f‖ ≤ ‖o‖ * volume.real Set.univ * ‖f‖
  refine (norm_integral_le_of_norm_le_const (C:=‖o‖*‖f‖) (.of_forall fun x=>?_)).trans_eq (by ring)
  --> x : O  ⊢ ‖o x • f x‖ ≤ ‖o‖ * ‖f‖
  rw [norm_smul];/-> ⊢ ‖o x‖ * ‖f x‖ ≤ ‖o‖ * ‖f‖ -/ gcongr <;> exact ContinuousMap.norm_coe_le_norm _ _
lemma Cie (o:C(O,ℝ)) (f:C(O,E)):Ci o f=∫ x,o x•f x:=rfl
def Ib (q:E→L[ℝ]E→L[ℝ]ℝ):C(O,E)→L[ℝ]C(O,E)→L[ℝ]ℝ:=LinearMap.mkContinuous₂ (LinearMap.mk₂ ℝ (fun f g:C(O,E)=>∫ x,q (f x) (g x)) (fun a b c=>by simp;rw [integral_add];cint) (by simp [integral_const_mul]) (fun a b c=>by simp;rw [integral_add];cint) (by simp [integral_const_mul])) (‖q‖*volume.real (Set.univ:Set O)) fun f g=>by
  --> ⊢ ‖((LinearMap.mk₂ ℝ (fun f g => ∫ (x : O), (q (f x)) (g x)) ⋯ ⋯ ⋯ ⋯) f) g‖ ≤ ‖q‖ * volume.real Set.univ * ‖f‖ * ‖g‖
  rw [LinearMap.mk₂_apply]
  --> ⊢ ‖∫ (x : O), (q (f x)) (g x)‖ ≤ ‖q‖ * volume.real Set.univ * ‖f‖ * ‖g‖
  refine (norm_integral_le_of_norm_le_const (C:=‖q‖*‖f‖*‖g‖) (.of_forall fun x=>?_)).trans_eq (by ring)
  --> x : O  ⊢ ‖(q (f x)) (g x)‖ ≤ ‖q‖ * ‖f‖ * ‖g‖
  refine (q.le_opNorm₂ _ _).trans ?_;/-> ⊢ ‖q‖ * ‖f x‖ * ‖g x‖ ≤ ‖q‖ * ‖f‖ * ‖g‖ -/ gcongr <;> exact ContinuousMap.norm_coe_le_norm _ _
lemma Ibe (q:E→L[ℝ]E→L[ℝ]ℝ) (f g:C(O,E)):Ib q f g=∫ x,q (f x) (g x):=rfl
variable (o:ℕ→C(O,ℝ)) (S:Finset ℕ)
def TQ (q:E→L[ℝ]E→L[ℝ]ℝ):C(O,E)→L[ℝ]C(O,E)→L[ℝ]ℝ:=Ib q-∑ a∈S,q.bilinearComp (Ci (o a)) (Ci (o a))
lemma TQe (q:E→L[ℝ]E→L[ℝ]ℝ) (f g):TQ o S q f g=(∫ x,q (f x) (g x))-∑ a∈S,q (Ci (o a) f) (Ci (o a) g):=by simp [TQ,Ibe]
def Le:Prop:=∀ x:ℕ→ℝ,∫ r,(∑ a∈S,o a r*x a)^2≤∑ a∈S,x a^2
variable {o S} in
lemma Ps.T {q:E→L[ℝ]E→L[ℝ]ℝ} (p:Ps q) (h:Le o S):Ps (TQ o S q) := by
  refine ⟨fun f g=>by simp only [TQe,p.1 (f _),p.1 (Ci _ f)],fun f=>?_⟩
  --> f : C(O, E)  ⊢ 0 ≤ ((TQ o S q) f) f
  let g (x):E:=∑ a∈S,o a x•Ci (o a) f
  have c:Continuous g:=by fun_prop
  obtain ⟨n,r,a,b⟩:=sch p S fun a=>Ci (o a) f
  --> n : ℕ;  r : Fin n → ℕ → ℝ;  a : ∀ i ∈ S, (q ((Ci (o i)) f)) ((Ci (o i)) f) = ∑ k, r k i ^ 2
  --> b : ∀ (x : ℕ → ℝ), (q (∑ i ∈ S, x i • (Ci (o i)) f)) (∑ i ∈ S, x i • (Ci (o i)) f) = ∑ k, (∑ i ∈ S, x i * r k i) ^ 2
  have A:∫ x,q (g x) (g x)≤∑ a∈S,q (Ci (o a) f) (Ci (o a) f) := by
    simp only [g,b];rw [sum_congr rfl a,sum_comm,integral_finset_sum];cint
    --> ⊢ ∑ i, ∫ (a : O), (∑ i_1 ∈ S, (o i_1) a * r i i_1) ^ 2 ≤ ∑ y, ∑ x ∈ S, r y x ^ 2
    exact sum_le_sum fun k _=>h _
  have B:∫ x,q (g x) (f x)=∑ a∈S,q (Ci (o a) f) (Ci (o a) f) := by
    simp only [g,map_sum,ContinuousLinearMap.sum_apply];rw [integral_finset_sum];cint
    --> ⊢ ∑ i ∈ S, ∫ (a : O), (q ((o i) a • (Ci (o i)) f)) (f a) = ∑ a ∈ S, (q ((Ci (o a)) f)) ((Ci (o a)) f)
    refine sum_congr rfl fun a _=>Eq.trans ?_ ((q _).integral_comp_comm (φ:=fun x=>o a x•f x) (ci (by fun_prop)))
    --> a : ℕ;  x✝ : a ∈ S
    --> ⊢ ∫ (a_1 : O), (q ((o a) a_1 • (Ci (o a)) f)) (f a_1) = ∫ (x : O), (q ((Ci (o a)) f)) ((o a) x • f x)
    simp
  have C:∫ x,2*q (g x) (f x)≤∫ x,q (f x) (f x)+q (g x) (g x):=integral_mono (ci (by fun_prop)) (ci (by fun_prop)) fun x=>by
    --> x : O  ⊢ 2 * (q (g x)) (f x) ≤ (q (f x)) (f x) + (q (g x)) (g x)
    have:=p.2 (f x-g x);simp only [map_sub,ContinuousLinearMap.sub_apply] at this ⊢;/-> this : 0 ≤ (q (f x)) (f x) - (q (g x)) (f x) - ((q (f x)) (g x) - (q (g x)) (g x)) -/ linarith [p.1 (f x) (g x)]
  rw [integral_const_mul,integral_add] at C;cint
  --> C : 2 * ∫ (a : O), (q (g a)) (f a) ≤ (∫ (a : O), (q (f a)) (f a)) + ∫ (a : O), (q (g a)) (g a)
  rw [TQe];/-> ⊢ 0 ≤ (∫ (x : O), (q (f x)) (f x)) - ∑ a ∈ S, (q ((Ci (o a)) f)) ((Ci (o a)) f) -/ linarith
def q1:=TQ o S (ContinuousLinearMap.mul ℝ ℝ)
lemma p1 (h:Le o S):Ps (q1 o S):=Ps.T ⟨mul_comm,mul_self_nonneg⟩ h
def Q1 (f:O→ℝ):ℝ:=(∫ x,f x^2)-∑ a∈S,(∫ x,o a x*f x)^2
def Q2 (f:O→O→ℝ):ℝ:=(∫ x,Q1 o S (f x))-∑ a∈S,Q1 o S fun y=>∫ x,o a x*f x y
lemma q1e (f):q1 o S f f=Q1 o S f:=by simp [q1,TQe,Q1,Cie,sq]
lemma iev (f:O→C(O,E)) (h:Continuous f) (y):(∫ x,f x) y=∫ x,f x y:=ContinuousMap.integral_apply (ci h) y
lemma q2e (f):TQ o S (q1 o S) f f=Q2 o S fun x y=>f x y := by
  rw [TQe];simp only [q1e,Q2];refine congrArg _ (sum_congr rfl fun a _=>congrArg _ (funext fun y=>?_))
  --> a : ℕ;  x✝ : a ∈ S;  y : O  ⊢ ((Ci (o a)) f) y = ∫ (x : O), (o a) x * (f x) y
  rw [Cie,iev _ (by fun_prop)];/-> ⊢ ∫ (x : O), ((o a) x • f x) y = ∫ (x : O), (o a) x * (f x) y -/ rfl
lemma Q2p (h:Le o S) (f:O→O→ℝ) (c:Continuous fun p:O×O=>f p.1 p.2):0≤Q2 o S f:=(((p1 o S h).T h).2 (ContinuousMap.curry ⟨_,c⟩)).trans_eq (q2e o S _)
variable (u:C(O×O×O,ℝ))
lemma Q3p (h:Le o S):∑ a∈S,Q2 o S (fun y z=>∫ x,o a x*u (x,y,z))≤∫ x,Q2 o S fun y z=>u (x,y,z) := by
  let f:C(O,C(O,C(O,ℝ))):=(ContinuousMap.curry ⟨fun p:(O×O)×O=>u (p.1.1,p.1.2,p.2),by fun_prop⟩).curry
  have:=(((p1 o S h).T h).T h).2 f
  --> this : 0 ≤ ((TQ o S (TQ o S (q1 o S))) f) f
  have e (a y z):(Ci (E:=C(O,C(O,ℝ))) (o a) f) y z=∫ x,o a x*u (x,y,z):=by rw [Cie,iev _ (by fun_prop),iev _ (by fun_prop)];/-> ⊢ ∫ (x : O), (((o a) x • f x) y) z = ∫ (x : O), (o a) x * u (x, y, z) -/ rfl
  rw [TQe,sub_nonneg] at this;simp only [q2e,e] at this;/-> this : (∑ x ∈ S, Q2 o S fun x_1 y => ∫ (x_2 : O), (o x) x_2 * u (x_2, x_1, y)) ≤ ∫ (x : O), Q2 o S fun x_1 y => ((f x) x_1) y -/ exact this
lemma sw (f:O→O→ℝ) (c:Continuous fun p:O×O=>f p.1 p.2):∫ x,∫ y,f x y=∫ y,∫ x,f x y:=integral_integral_swap (c.integrable_of_hasCompactSupport (.of_compactSpace _))
lemma sw2 (a b) (f:O→O→ℝ) (c:Continuous fun p:O×O=>f p.1 p.2):∫ x,o a x*∫ y,o b y*f x y=∫ y,o b y*∫ x,o a x*f x y := by
  simp only [←integral_const_mul];rw [sw _ (by fun_prop)];/-> ⊢ ∫ (y : O) (x : O), (o a) x * ((o b) y * f x y) = ∫ (y : O) (a_1 : O), (o b) y * ((o a) a_1 * f a_1 y) -/ simp only [mul_left_comm]
def ro:C(O×O×O,ℝ):=⟨fun p=>u (p.2.2,p.1,p.2.1),by fun_prop⟩
lemma roe (x y z):ro u (x,y,z)=u (z,x,y):=rfl
def vv (a b:ℕ):C(O,ℝ):=⟨fun z=>∫ y,o b y*∫ x,o a x*u (x,y,z),by fun_prop⟩
lemma vve (a b z):vv o u a b z=∫ y,o b y*∫ x,o a x*u (x,y,z):=rfl
def tt (a b c:ℕ):ℝ:=∫ z,o c z*vv o u a b z
def AA (a:ℕ):ℝ:=∫ y,∫ z,(∫ x,o a x*u (x,y,z))^2
def Bq (a b:ℕ):ℝ:=q1 o S (vv o u a b) (vv o u a b)
lemma Bqe (a b):∫ z,vv o u a b z^2=Bq o S u a b+∑ c∈S,tt o u a b c^2:=by simp [Bq,q1e,Q1,tt]
lemma tro (a b c):tt o (ro u) b c a=tt o u a b c := by
  simp only [tt,vve,roe];rw [sw2 o _ _ _ (by fun_prop)];/-> ⊢ ∫ (y : O), (o c) y * ∫ (x : O), (o a) x * ∫ (x_1 : O), (o b) x_1 * u (x, x_1, y) = ∫ (z : O), (o c) z * ∫ (y : O), (o b) y * ∫ (x : O), (o a) x * u (x, y, z) -/ exact icg fun z=>by rw [sw2 o _ _ _ (by fun_prop)]
lemma Q2e (f:O→O→ℝ) (c:Continuous fun p:O×O=>f p.1 p.2):Q2 o S f=(∫ x,∫ y,f x y^2)-(∑ a∈S,∫ x,(∫ y,o a y*f x y)^2)-∑ a∈S,Q1 o S fun y=>∫ x,o a x*f x y := by
  unfold Q2;congr 1;unfold Q1;rw [integral_sub,integral_finset_sum];/-> ⊢ ∀ i ∈ S, Integrable (fun a => (∫ (x : O), (o i) x * f a x) ^ 2) volume -/ cint
lemma Re (a):Q2 o S (fun y z=>∫ x,o a x*u (x,y,z))=AA o u a-∑ b∈S,(Bq o S (ro (ro u)) b a+∑ c∈S,tt o u a c b^2)-∑ b∈S,Bq o S u a b := by
  rw [Q2e _ _ _ (by fun_prop)];refine congrArg₂ _ (congrArg _ (sum_congr rfl fun b _=>?_)) (sum_congr rfl fun b _=>(q1e o S (vv o u a b)).symm)
  --> b : ℕ;  x✝ : b ∈ S
  --> ⊢ ∫ (x : O), (∫ (y : O), (o b) y * ∫ (x_1 : O), (o a) x_1 * u (x_1, x, y)) ^ 2 = Bq o S (ro (ro u)) b a + ∑ c ∈ S, tt o u a c b ^ 2
  have:=Bqe o S (ro (ro u)) b a;simp only [tro,vve,roe] at this;rw [←this]
  --> this : ∫ (z : O), (∫ (y : O), (o a) y * ∫ (x : O), (o b) x * u (y, z, x)) ^ 2 = Bq o S (ro (ro u)) b a + ∑ x ∈ S, tt o u a x b ^ 2
  --> ⊢ … = ∫ (z : O), (∫ (y : O), (o a) y * ∫ (x : O), (o b) x * u (y, z, x)) ^ 2
  exact icg fun z=>by rw [sw2 o _ _ _ (by fun_prop)]
lemma Ne:(∫ x,Q2 o S fun y z=>u (x,y,z))=(∫ x,∫ y,∫ z,u (x,y,z)^2)-∑ a∈S,AA o (ro (ro u)) a-∑ a∈S,(AA o (ro u) a-∑ b∈S,∫ z,vv o (ro u) a b z^2) := by
  rw [icg fun x=>Q2e o S _ (by fun_prop)];unfold Q1
  --> ⊢ ∫ (x : O), ((∫ (x_1 : O) (y : O), u (x, x_1, y) ^ 2) - ∑ a ∈ S, ∫ (x_1 : O), (∫ (y : O), (o a) y * u (x, x_1, y)) ^ 2) - ∑ a ∈ S, ((∫ (x_1 : O), (fun y => ∫ (x_2 : O), (o a) x_2 * u (x, x_2, y)) x_1 ^ 2) - ∑ a_1 ∈ S, (∫ (x_1 : O), (o a_1) x_1 * (fun y => ∫ (x_2 : O), (o a) x_2 * u (x, x_2, y)) x_1) ^ 2) = …
  rw [integral_sub,integral_sub,integral_finset_sum,integral_finset_sum];cint
  --> ⊢ ((∫ (a : O) (x : O) (y : O), u (a, x, y) ^ 2) - ∑ i ∈ S, ∫ (a : O) (x : O), (∫ (y : O), (o i) y * u (a, x, y)) ^ 2) - ∑ i ∈ S, ∫ (a : O), (∫ (x : O), (fun y => ∫ (x : O), (o i) x * u (a, x, y)) x ^ 2) - ∑ a_1 ∈ S, (∫ (x : O), (o a_1) x * (fun y => ∫ (x : O), (o i) x * u (a, x, y)) x) ^ 2 = …
  refine congrArg₂ _ rfl (sum_congr rfl fun a _=>?_)
  --> a : ℕ;  x✝ : a ∈ S
  --> ⊢ ∫ (a_1 : O), (∫ (x : O), (fun y => ∫ (x : O), (o a) x * u (a_1, x, y)) x ^ 2) - ∑ a_2 ∈ S, (∫ (x : O), (o a_2) x * (fun y => ∫ (x : O), (o a) x * u (a_1, x, y)) x) ^ 2 = AA o (ro u) a - …
  rw [integral_sub,integral_finset_sum];cint
  --> ⊢ (∫ (a_1 : O) (x : O), …) - ∑ i ∈ S, ∫ (a_1 : O), (∫ (x : O), (o i) x * …) ^ 2 = …
  rw [sw _ (by fun_prop)];/-> ⊢ (∫ (y : O) (x : O), (fun y => ∫ (x_1 : O), (o a) x_1 * u (x, x_1, y)) y ^ 2) - … = … -/ rfl
lemma sect (h:Le o S) (d:ℕ→ℝ) (e:ℝ) (e0:0≤e) (d0:∀ a∈S,0≤d a+e):∑ a∈S,∑ b∈S,(d a+d b+e)*(Bq o S u a b+Bq o S (ro u) a b+Bq o S (ro (ro u)) a b)+∑ a∈S,∑ b∈S,∑ c∈S,(d a+d b+d c+e)*tt o u a b c^2≤e*(∫ x,∫ y,∫ z,u (x,y,z)^2)+∑ a∈S,d a*(AA o u a+AA o (ro u) a+AA o (ro (ro u)) a) := by
  have R (u:C(O×O×O,ℝ)):∑ a∈S,∑ b∈S,(d b+e)*Bq o S (ro (ro u)) a b+∑ a∈S,∑ b∈S,(d a+e)*Bq o S u a b+∑ a∈S,∑ b∈S,∑ c∈S,(d a+e)*tt o u a b c^2≤∑ a∈S,(d a+e)*AA o u a := by
    rw [sum_comm,←sum_add_distrib,←sum_add_distrib];refine sum_le_sum fun a m=>?_
    --> a : ℕ;  m : a ∈ S
    --> ⊢ ∑ x ∈ S, (d a + e) * Bq o S (ro (ro u)) x a + ∑ b ∈ S, (d a + e) * Bq o S u a b + … ≤ (d a + e) * AA o u a
    have:=mul_nonneg (d0 a m) ((Q2p o S h _ (by fun_prop)).trans_eq (Re o S u a))
    --> this : 0 ≤ (d a + e) * (AA o u a - ∑ b ∈ S, (Bq o S (ro (ro u)) b a + ∑ c ∈ S, tt o u a c b ^ 2) - ∑ b ∈ S, Bq o S u a b)
    rw [sum_add_distrib,sum_comm] at this;simp only [←mul_sum];/-> this : 0 ≤ (d a + e) * (AA o u a - (∑ x ∈ S, Bq o S (ro (ro u)) x a + ∑ y ∈ S, ∑ x ∈ S, tt o u a y x ^ 2) - ∑ b ∈ S, Bq o S u a b)  ⊢ (d a + e) * ∑ i ∈ S, Bq o S (ro (ro u)) i a + (d a + e) * ∑ i ∈ S, Bq o S u a i + (d a + e) * ∑ i ∈ S, ∑ i_1 ∈ S, tt o u a i i_1 ^ 2 ≤ (d a + e) * AA o u a -/ linarith
  have cy (f:ℕ→ℕ→ℕ→ℝ):∑ b∈S,∑ c∈S,∑ a∈S,f a b c=∑ a∈S,∑ b∈S,∑ c∈S,f a b c:=(sum_congr rfl fun _ _=>sum_comm).trans sum_comm
  have a:=R u;have b:=R (ro u);have c:=R (ro (ro u))
  --> a : ∑ a ∈ S, ∑ b ∈ S, (d b + e) * Bq o S (ro (ro u)) a b + ∑ a ∈ S, ∑ b ∈ S, (d a + e) * Bq o S u a b + ∑ a ∈ S, ∑ b ∈ S, ∑ c ∈ S, (d a + e) * tt o u a b c ^ 2 ≤ ∑ a ∈ S, (d a + e) * AA o u a
  --> b : ∑ a ∈ S, ∑ b ∈ S, (d b + e) * Bq o S (ro (ro (ro u))) a b + ∑ a ∈ S, ∑ b ∈ S, (d a + e) * Bq o S (ro u) a b + ∑ a ∈ S, ∑ b ∈ S, ∑ c ∈ S, (d a + e) * tt o (ro u) a b c ^ 2 ≤ ∑ a ∈ S, (d a + e) * AA o (ro u) a
  --> c : ∑ a ∈ S, ∑ b ∈ S, (d b + e) * Bq o S (ro (ro (ro (ro u)))) a b + ∑ a ∈ S, ∑ b ∈ S, (d a + e) * Bq o S (ro (ro u)) a b + ∑ a ∈ S, ∑ b ∈ S, ∑ c ∈ S, (d a + e) * tt o (ro (ro u)) a b c ^ 2 ≤ ∑ a ∈ S, (d a + e) * AA o (ro (ro u)) a
  have r3:ro (ro (ro u))=u:=rfl
  simp only [r3,tro] at b c
  --> b : ∑ x ∈ S, ∑ x_1 ∈ S, (d x_1 + e) * Bq o S u x x_1 + … + ∑ x ∈ S, ∑ x_1 ∈ S, ∑ x_2 ∈ S, (d x + e) * tt o u x_2 x x_1 ^ 2 ≤ ∑ a ∈ S, (d a + e) * AA o (ro u) a
  --> c : ∑ x ∈ S, ∑ x_1 ∈ S, (d x_1 + e) * Bq o S (ro u) x x_1 + … + ∑ x ∈ S, ∑ x_1 ∈ S, ∑ x_2 ∈ S, (d x + e) * tt o u x_1 x_2 x ^ 2 ≤ …
  rw [cy] at b;rw [←cy] at c
  --> b : … + ∑ a ∈ S, ∑ b ∈ S, ∑ c ∈ S, (d b + e) * tt o u a b c ^ 2 ≤ ∑ a ∈ S, (d a + e) * AA o (ro u) a
  --> c : … + ∑ b ∈ S, ∑ c ∈ S, ∑ a ∈ S, (d a + e) * tt o u b c a ^ 2 ≤ …
  have q:=Q3p o S u h
  --> q : (∑ a ∈ S, Q2 o S fun y z => ∫ (x : O), (o a) x * u (x, y, z)) ≤ ∫ (x : O), Q2 o S fun y z => u (x, y, z)
  rw [Ne] at q;simp only [Re,Bqe o S,tro,sum_add_distrib,sum_sub_distrib] at q
  --> q : ∑ x ∈ S, AA o u x - (∑ x ∈ S, ∑ x_1 ∈ S, Bq o S (ro (ro u)) x_1 x + ∑ x ∈ S, ∑ x_1 ∈ S, ∑ c ∈ S, tt o u x c x_1 ^ 2) - ∑ x ∈ S, ∑ b ∈ S, Bq o S u x b ≤ (∫ (x : O) (y : O) (z : O), u (x, y, z) ^ 2) - ∑ a ∈ S, AA o (ro (ro u)) a - (∑ x ∈ S, AA o (ro u) x - (∑ x ∈ S, ∑ x_1 ∈ S, Bq o S (ro u) x x_1 + ∑ x ∈ S, ∑ x_1 ∈ S, ∑ x_2 ∈ S, tt o u x_2 x x_1 ^ 2))
  rw [cy fun a b c=>tt o u a b c^2,sum_comm,show ∑ a∈S,∑ b∈S,∑ c∈S,tt o u a c b^2=∑ a∈S,∑ b∈S,∑ c∈S,tt o u a b c^2 from sum_congr rfl fun _ _=>sum_comm] at q
  --> q : ∑ x ∈ S, AA o u x - (∑ y ∈ S, ∑ x ∈ S, Bq o S (ro (ro u)) y x + ∑ a ∈ S, ∑ b ∈ S, ∑ c ∈ S, tt o u a b c ^ 2) - ∑ x ∈ S, ∑ b ∈ S, Bq o S u x b ≤ … - (∑ x ∈ S, AA o (ro u) x - (… + ∑ a ∈ S, ∑ b ∈ S, ∑ c ∈ S, tt o u a b c ^ 2))
  have q:=mul_le_mul_of_nonneg_left q e0
  --> q : e * (… - ∑ x ∈ S, ∑ b ∈ S, Bq o S u x b) ≤ e * (… - …)
  simp only [add_mul,mul_add,sum_add_distrib,←mul_sum] at a b c ⊢
  --> a : ∑ x ∈ S, ∑ x_1 ∈ S, d x_1 * Bq o S (ro (ro u)) x x_1 + e * ∑ i ∈ S, ∑ i_1 ∈ S, Bq o S (ro (ro u)) i i_1 + (∑ x ∈ S, d x * ∑ i ∈ S, Bq o S u x i + e * ∑ i ∈ S, ∑ i_1 ∈ S, Bq o S u i i_1) + (∑ x ∈ S, d x * ∑ i ∈ S, ∑ i_1 ∈ S, tt o u x i i_1 ^ 2 + e * ∑ i ∈ S, ∑ i_1 ∈ S, ∑ i_2 ∈ S, tt o u i i_1 i_2 ^ 2) ≤ ∑ x ∈ S, d x * AA o u x + e * ∑ i ∈ S, AA o u i
  --> b : ∑ x ∈ S, ∑ x_1 ∈ S, d x_1 * Bq o S u x x_1 + e * ∑ i ∈ S, ∑ i_1 ∈ S, Bq o S u i i_1 + (∑ x ∈ S, d x * ∑ i ∈ S, Bq o S (ro u) x i + e * ∑ i ∈ S, ∑ i_1 ∈ S, Bq o S (ro u) i i_1) + (∑ x ∈ S, ∑ x_1 ∈ S, d x_1 * ∑ i ∈ S, tt o u x x_1 i ^ 2 + e * ∑ i ∈ S, ∑ i_1 ∈ S, ∑ i_2 ∈ S, tt o u i i_1 i_2 ^ 2) ≤ ∑ x ∈ S, d x * AA o (ro u) x + e * ∑ i ∈ S, AA o (ro u) i
  --> c : ∑ x ∈ S, ∑ x_1 ∈ S, d x_1 * Bq o S (ro u) x x_1 + e * ∑ i ∈ S, ∑ i_1 ∈ S, Bq o S (ro u) i i_1 + (∑ x ∈ S, d x * ∑ i ∈ S, Bq o S (ro (ro u)) x i + e * ∑ i ∈ S, ∑ i_1 ∈ S, Bq o S (ro (ro u)) i i_1) + (∑ x ∈ S, ∑ x_1 ∈ S, ∑ x_2 ∈ S, d x_2 * tt o u x x_1 x_2 ^ 2 + e * ∑ i ∈ S, ∑ i_1 ∈ S, ∑ i_2 ∈ S, tt o u i i_1 i_2 ^ 2) ≤ ∑ x ∈ S, d x * AA o (ro (ro u)) x + e * ∑ i ∈ S, AA o (ro (ro u)) i
  --> ⊢ (long)
  linarith
lemma vlin (g:C(O×O×O,ℝ)) (p q:ℝ) (h:∀ x y z,u (x,y,z)=p*g (x,y,z)+q*g (y,x,z)) (a b):vv o u a b=p•vv o g a b+q•vv o g b a := by
  ext z;simp only [ContinuousMap.add_apply,ContinuousMap.smul_apply,smul_eq_mul,vve]
  --> z : O
  --> ⊢ ∫ (y : O), (o b) y * ∫ (x : O), (o a) x * u (x, y, z) = (p * ∫ (y : O), (o b) y * ∫ (x : O), (o a) x * g (x, y, z)) + q * ∫ (y : O), (o a) y * ∫ (x : O), (o b) x * g (x, y, z)
  rw [sw2 o a b _ (by fun_prop)];simp only [←integral_const_mul];rw [←integral_add];cint
  --> ⊢ ∫ (y : O) (a_1 : O), (o b) y * ((o a) a_1 * u (a_1, y, z)) = ∫ (a_1 : O), (∫ (a_2 : O), p * ((o b) a_1 * ((o a) a_2 * g (a_2, a_1, z)))) + ∫ (a_2 : O), q * ((o b) a_1 * ((o a) a_2 * g (a_1, a_2, z)))
  refine icg fun y=>?_;rw [←integral_add];cint
  --> y : O
  --> ⊢ ∫ (a_1 : O), … = ∫ (a_1 : O), p * ((o b) y * ((o a) a_1 * g (a_1, y, z))) + q * ((o b) y * ((o a) a_1 * g (y, a_1, z)))
  exact icg fun x=>by rw [h];/-> x : O  ⊢ (o b) y * ((o a) x * (p * g (x, y, z) + q * g (y, x, z))) = p * ((o b) y * ((o a) x * g (x, y, z))) + q * ((o b) y * ((o a) x * g (y, x, z))) -/ ring
lemma tlin (g:C(O×O×O,ℝ)) (p q:ℝ) (h:∀ x y z,u (x,y,z)=p*g (x,y,z)+q*g (y,x,z)) (a b c):tt o u a b c=p*tt o g a b c+q*tt o g b a c := by
  have:=congrArg (Ci (o c)) (vlin o u g p q h a b);rw [map_add,map_smul,map_smul] at this;/-> this : (Ci (o c)) (vv o u a b) = p • (Ci (o c)) (vv o g a b) + q • (Ci (o c)) (vv o g b a) -/ exact this
def Db {α} (t:α→α→α→ℝ):Prop:=(∀ a b c,t a b c= -t b a c)∧∀ a b c,t a b c=t c b a+t a c b
lemma tdb (D:Db fun x y z=>u (x,y,z)):Db (tt o u) := by
  have A (a b c):=tlin o u u 0 (-1) (fun x y z=>by linarith [D.1 x y z]) a b c
  --> A : ∀ (a b c : ℕ), tt o u a b c = 0 * tt o u a b c + -1 * tt o u b a c
  refine ⟨fun a b c=>by linarith [A a b c],fun a b c=>?_⟩
  --> a b c : ℕ  ⊢ tt o u a b c = tt o u c b a + tt o u a c b
  have:=tlin o u (ro (ro u)) (-1) 1 (fun x y z=>by simp only [roe];linarith [D.2 x y z,D.1 z y x]) a b c
  --> this : tt o u a b c = -1 * tt o (ro (ro u)) a b c + 1 * tt o (ro (ro u)) b a c
  simp only [tro] at this;/-> this : tt o u a b c = -1 * tt o u b c a + 1 * tt o u a c b -/ linarith [A c b a]
lemma three (h:Le o S) (d:ℕ→ℝ) (e:ℝ) (e0:0≤e) (d0:∀ a∈S,0≤d a+e) (D:Db fun x y z=>u (x,y,z)) (p q:ℝ) (pq:p^2+q^2=4∧p*q= -1) (f:C(O×O×O,ℝ)) (hf:∀ x y z,f (x,y,z)=p*u (x,z,y)+q*u (y,z,x)) (T:Finset ℕ) (X:ℕ→ℕ→ℕ→ℝ) (H:∀ t:ℕ×ℕ→ℝ,0≤∑ i∈S×ˢS,(d i.1+d i.2+e)*t i^2+∑ m∈T,(∑ i∈S×ˢS,X m i.1 i.2*t i)^2):
    ∑ a∈S,∑ b∈S,∑ c∈S,(d a+d b+d c+e)*tt o u a b c^2+∑ m∈T,∑ k∈S,(∑ a∈S,∑ b∈S,(p*X m a b+q*X m b a)*tt o u a k b)^2≤e*(∫ x,∫ y,∫ z,u (x,y,z)^2)+∑ a∈S,d a*(AA o u a+AA o (ro u) a+AA o (ro (ro u)) a)+∫ z,∑ m∈T,(∑ a∈S,∑ b∈S,X m a b*vv o f a b z)^2 := by
  have s:=sect o S u h d e e0 d0
  --> s : ∑ a ∈ S, ∑ b ∈ S, (d a + d b + e) * (Bq o S u a b + Bq o S (ro u) a b + Bq o S (ro (ro u)) a b) + ∑ a ∈ S, ∑ b ∈ S, ∑ c ∈ S, (d a + d b + d c + e) * tt o u a b c ^ 2 ≤ (e * ∫ (x : O) (y : O) (z : O), u (x, y, z) ^ 2) + ∑ a ∈ S, d a * (AA o u a + AA o (ro u) a + AA o (ro (ro u)) a)
  have P:=p1 o S h
  --> P : Ps (q1 o S)
  have hg (x y z):f (x,y,z)=q*ro (ro u) (x,y,z)+p*ro (ro u) (y,x,z):=by simp only [hf,roe];/-> ⊢ p * u (x, z, y) + q * u (y, z, x) = q * u (y, z, x) + p * u (x, z, y) -/ ring
  have sy (F G:ℕ→ℕ→ℝ) (h:∀ a b,F a b+F b a=G a b+G b a):∑ a∈S,∑ b∈S,F a b=∑ a∈S,∑ b∈S,G a b := by
    have:=sum_congr (rfl:S=S) fun a _=>sum_congr (rfl:S=S) fun b _=>h a b
    --> this : ∑ a ∈ S, ∑ b ∈ S, (F a b + F b a) = ∑ a ∈ S, ∑ b ∈ S, (G a b + G b a)
    simp only [sum_add_distrib] at this;/-> this : ∑ x ∈ S, ∑ x_1 ∈ S, F x x_1 + ∑ x ∈ S, ∑ x_1 ∈ S, F x_1 x = ∑ x ∈ S, ∑ x_1 ∈ S, G x x_1 + ∑ x ∈ S, ∑ x_1 ∈ S, G x_1 x -/ linarith [sum_comm (s:=S) (t:=S) (f:=F),sum_comm (s:=S) (t:=S) (f:=G)]
  rw [sy _ (fun a b=>(d a+d b+e)*Bq o S f a b) fun a b=>by
    --> a b : ℕ
    --> ⊢ (d a + d b + e) * (Bq o S u a b + Bq o S (ro u) a b + Bq o S (ro (ro u)) a b) + (d b + d a + e) * (Bq o S u b a + Bq o S (ro u) b a + Bq o S (ro (ro u)) b a) = (d a + d b + e) * Bq o S f a b + (d b + d a + e) * Bq o S f b a
    simp only [Bq,vlin o f _ _ _ hg,vlin o u (ro (ro u)) (-1) 1 (fun x y z=>by simp only [roe];linarith [D.2 x y z,D.1 z y x]),vlin o (ro u) (ro (ro u)) 0 (-1) (fun x y z=>by simp only [roe];linarith [D.1 z x y]),map_add,map_smul,ContinuousLinearMap.add_apply,ContinuousLinearMap.smul_apply,smul_eq_mul]
    generalize vv o (ro (ro u)) a b=v;generalize vv o (ro (ro u)) b a=w
    --> v w : C(O, ℝ)  ⊢ (long)
    linear_combination -(d a+d b+e)*((q1 o S v v+q1 o S w w)*pq.1+2*(q1 o S v w+q1 o S w v)*pq.2)] at s
  --> s : ∑ a ∈ S, ∑ b ∈ S, (d a + d b + e) * Bq o S f a b + … ≤ …
  let w (m):=∑ i∈S×ˢS,X m i.1 i.2•vv o f i.1 i.2
  have A:0≤∑ i∈S×ˢS,(d i.1+d i.2+e)*Bq o S f i.1 i.2+∑ m∈T,q1 o S (w m) (w m) := by
    obtain ⟨n,r,a,b⟩:=sch P (S×ˢS) fun i=>vv o f i.1 i.2
    --> n : ℕ;  r : Fin n → ℕ × ℕ → ℝ
    --> a : ∀ i ∈ S ×ˢ S, ((q1 o S) (vv o f i.1 i.2)) (vv o f i.1 i.2) = ∑ k, r k i ^ 2
    --> b : ∀ (x : ℕ × ℕ → ℝ), ((q1 o S) (∑ i ∈ S ×ˢ S, x i • vv o f i.1 i.2)) (∑ i ∈ S ×ˢ S, x i • vv o f i.1 i.2) = ∑ k, (∑ i ∈ S ×ˢ S, x i * r k i) ^ 2
    refine (sum_nonneg (s:=univ) fun k _=>H (r k)).trans_eq ?_
    --> ⊢ ∑ i, (∑ i_1 ∈ S ×ˢ S, (d i_1.1 + d i_1.2 + e) * r i i_1 ^ 2 + ∑ m ∈ T, (∑ i_1 ∈ S ×ˢ S, X m i_1.1 i_1.2 * r i i_1) ^ 2) = …
    rw [sum_add_distrib];refine congrArg₂ _ ?_ ?_ <;> rw [sum_comm] <;> refine sum_congr rfl fun i m=>?_
    --> i : ℕ × ℕ;  m : i ∈ S ×ˢ S
    --> ⊢ ∑ x, (d i.1 + d i.2 + e) * r x i ^ 2 = (d i.1 + d i.2 + e) * Bq o S f i.1 i.2
    rw [Bq,a i m,mul_sum];/-> i : ℕ;  m : i ∈ T  ⊢ ∑ x, (∑ i_1 ∈ S ×ˢ S, X i i_1.1 i_1.2 * r x i_1) ^ 2 = ((q1 o S) (w i)) (w i) -/ exact (b _).symm
  have B (m):q1 o S (w m) (w m)=(∫ z,(∑ a∈S,∑ b∈S,X m a b*vv o f a b z)^2)-∑ k∈S,(∑ a∈S,∑ b∈S,(p*X m a b+q*X m b a)*tt o u a k b)^2 := by
    rw [q1e,Q1];refine congrArg₂ _ (by simp [w,sum_product]) (sum_congr rfl fun k _=>congrArg (·^2) ?_)
    --> k : ℕ;  x✝ : k ∈ S
    --> ⊢ ∫ (x : O), (o k) x * (w m) x = ∑ a ∈ S, ∑ b ∈ S, (p * X m a b + q * X m b a) * tt o u a k b
    change Ci (o k) (w m)=_
    --> ⊢ (Ci (o k)) (w m) = ∑ a ∈ S, ∑ b ∈ S, (p * X m a b + q * X m b a) * tt o u a k b
    simp only [w,map_sum,map_smul,sum_product,show ∀ a b,Ci (o k) (vv o f a b)=tt o f a b k from fun _ _=>rfl,tlin o f _ _ _ hg,tro,smul_eq_mul]
    --> ⊢ ∑ x ∈ S, ∑ x_1 ∈ S, X m x x_1 * (q * tt o u x_1 k x + p * tt o u x k x_1) = …
    exact sy _ _ fun a b=>by ring
  simp only [B,sum_product,sum_sub_distrib] at A
  --> A : 0 ≤ ∑ x ∈ S, ∑ x_1 ∈ S, (d x + d x_1 + e) * Bq o S f x x_1 + ((∑ x ∈ T, ∫ (z : O), (∑ a ∈ S, ∑ b ∈ S, X x a b * (vv o f a b) z) ^ 2) - ∑ x ∈ T, ∑ k ∈ S, (∑ a ∈ S, ∑ b ∈ S, (p * X x a b + q * X x b a) * tt o u a k b) ^ 2)
  rw [integral_finset_sum];cint
  --> ⊢ … ≤ … + ∑ i ∈ T, ∫ (a : O), (∑ a_1 ∈ S, ∑ b ∈ S, X i a_1 b * (vv o f a_1 b) a) ^ 2
  linarith
end Th

end
noncomputable section
set_option maxHeartbeats 1000000
open MeasureTheory Numerics Finset Real

namespace Th
def qf_ (n:ℕ) (t:ℕ→ℝ) (f:ℕ→ℕ→ℝ):ℝ:=∑ i∈range n,∑ j∈range n,t i*f i j*t j
lemma qsub_ (n t f g):qf_ n t (fun i j=>f i j-g i j)=qf_ n t f-qf_ n t g:=by simp [qf_,mul_sub,sub_mul]
lemma qadd_ (n t f g):qf_ n t (fun i j=>f i j+g i j)=qf_ n t f+qf_ n t g:=by simp [qf_,mul_add,add_mul,sum_add_distrib]
lemma qcm_ (n t f c):qf_ n t (fun i j=>c*f i j)=c*qf_ n t f:=by simp only [qf_,mul_sum];congr! 2;ring
lemma qsum_ (n t) (S:Finset ℕ) (f:ℕ→ℕ→ℕ→ℝ):qf_ n t (fun i j=>∑ k∈S,f k i j)=∑ k∈S,qf_ n t (f k):=by simp only [qf_,mul_sum,sum_mul];exact sum_comm_cycle
lemma qmul_ (n t) (f g:ℕ→ℝ):qf_ n t (fun i j=>f i*g j)=(∑ i∈range n,t i*f i)*∑ i∈range n,t i*g i:=by rw [sum_mul_sum,qf_];congr! 2;ring
lemma qkd_ (n t) (f:ℕ→ℝ):qf_ n t (fun i j=>kd i j*f i)=∑ i∈range n,f i*t i^2:=sum_congr rfl fun i h=>by simp [kd,mem_range.1 h];ring
lemma sinj {ι} [DecidableEq ι] {n} {T:ℕ→ι} {S:Finset ι} (f:ι→ℝ) (m:∀ j<n,T j∈S) (I:∀ j<n,∀ i<n,T i=T j→i=j) (p:∀ i∈S,(∃ j<n,T j=i)∨0≤f i):∑ j∈range n,f (T j)≤∑ i∈S,f i := by
  rw [←sum_image (g:=T) (f:=f) fun i a j b=>I j (by simpa using b) i (by simpa using a)]
  --> ⊢ ∑ x ∈ image T (range n), f x ≤ ∑ i ∈ S, f i
  exact sum_le_sum_of_subset_of_nonneg (by simpa [image_subset_iff] using m) fun i a b=>(p i a).resolve_left (by simpa using b)
lemma cert {ι} [DecidableEq ι] (n k) (T:ℕ→ι) (S:Finset ι) (D w t:ι→ℝ) (Z:ℕ→ι→ℝ) (Y:ℕ→ℕ→ℝ) (m:∀ j<n,T j∈S∧w (T j)=0) (I:∀ j<n,∀ i<n,T i=T j→i=j) (w0:∀ i,0≤w i) (p:∀ i∈S,(∃ j<n,T j=i)∨t i=0∨w i*D i=1)
    (h:0≤qf_ n (fun j=>t (T j)) fun i j=>kd i j*D (T i)+2*∑ p∈range k,Y i p*Z p (T j)-∑ a∈S,w a*((∑ p∈range k,Y i p*Z p a)*∑ p∈range k,Y j p*Z p a)-∑ p∈range k,Y i p*Y j p):0≤∑ i∈S,D i*t i^2+∑ p∈range k,(∑ i∈S,Z p i*t i)^2 := by
  have qs (x) (f:ι→ℕ→ℕ→ℝ):qf_ n x (fun i j=>∑ a∈S,f a i j)=∑ a∈S,qf_ n x (f a):=by
    simp only [qf_,mul_sum,sum_mul];/-> ⊢ ∑ x_1 ∈ range n, ∑ x_2 ∈ range n, ∑ i ∈ S, x x_1 * f i x_1 x_2 * x x_2 = ∑ a ∈ S, ∑ i ∈ range n, ∑ j ∈ range n, x i * f a i j * x j -/ exact (sum_congr rfl fun _ _=>sum_comm).trans sum_comm
  rw [qsub_,qsub_,qadd_,qkd_,qcm_,qsum_,qs,qsum_] at h
  --> h : 0 ≤ ((∑ i ∈ range n, D (T i) * t (T i) ^ 2 + 2 * ∑ k ∈ range k, qf_ n (fun j => t (T j)) fun i j => Y i k * Z k (T j)) - ∑ a ∈ S, qf_ n (fun j => t (T j)) fun i j => …) - ∑ k ∈ range k, qf_ n (fun j => t (T j)) fun i j => Y i k * Y j k
  simp only [qcm_,qmul_] at h
  --> h : 0 ≤ … + 2 * ∑ x ∈ range k, (∑ i ∈ range n, t (T i) * Y i x) * ∑ i ∈ range n, t (T i) * Z x (T i) - ∑ x ∈ S, w x * ((∑ i ∈ range n, t (T i) * ∑ p ∈ range k, Y i p * Z p x) * ∑ i ∈ range n, t (T i) * ∑ p ∈ range k, Y i p * Z p x) - ∑ x ∈ range k, (∑ i ∈ range n, t (T i) * Y i x) * ∑ i ∈ range n, t (T i) * Y i x
  obtain ⟨y,hy⟩:∃ y:ℕ→ℝ,∀ p,∑ i∈range n,t (T i)*Y i p=y p:=⟨_,fun _=>rfl⟩
  let z (a):=∑ p∈range k,y p*Z p a
  have e (a):∑ i∈range n,t (T i)*∑ p∈range k,Y i p*Z p a=z a:=by simp only [z,←hy,mul_sum,sum_mul,mul_assoc];/-> ⊢ ∑ x ∈ range n, ∑ i ∈ range k, t (T x) * (Y x i * Z i a) = ∑ x ∈ range k, ∑ x_1 ∈ range n, t (T x_1) * (Y x_1 x * Z x a) -/ exact sum_comm
  simp only [e,hy] at h
  --> h : 0 ≤ … + 2 * ∑ x ∈ range k, y x * ∑ i ∈ range n, t (T i) * Z x (T i) - ∑ x ∈ S, w x * (z x * z x) - ∑ x ∈ range k, y x * y x
  have A:=sinj (fun a=>D a*t a^2+2*(t a*z a)+w a*(z a*z a)) (fun j a=>(m j a).1) I fun i a=>(p i a).imp id fun h=>by
    --> i : ι;  a : i ∈ S;  h : t i = 0 ∨ w i * D i = 1
    --> ⊢ 0 ≤ D i * t i ^ 2 + 2 * (t i * z i) + w i * (z i * z i)
    rcases h with h|h
    --> h : t i = 0
    · simpa [h] using mul_nonneg (w0 i) (mul_self_nonneg (z i))
    --> h : w i * D i = 1
    · refine (mul_nonneg (w0 i) (sq_nonneg (D i*t i+z i))).trans_eq ?_;/-> ⊢ w i * (D i * t i + z i) ^ 2 = D i * t i ^ 2 + 2 * (t i * z i) + w i * (z i * z i) -/ linear_combination (D i*t i^2+2*t i*z i)*h
  --> A : ∑ j ∈ range n, (D (T j) * t (T j) ^ 2 + 2 * (t (T j) * z (T j)) + w (T j) * (z (T j) * z (T j))) ≤ ∑ i ∈ S, (D i * t i ^ 2 + 2 * (t i * z i) + w i * (z i * z i))
  have B:∑ j∈range n,w (T j)*(z (T j)*z (T j))=0:=sum_eq_zero fun j a=>by simp [(m j (mem_range.1 a)).2]
  have C:∑ j∈range n,t (T j)*z (T j)=∑ p∈range k,y p*∑ j∈range n,t (T j)*Z p (T j):=by simp only [z,mul_sum,mul_left_comm (y _)];/-> ⊢ ∑ x ∈ range n, ∑ i ∈ range k, t (T x) * (y i * Z i (T x)) = ∑ x ∈ range k, ∑ x_1 ∈ range n, t (T x_1) * (y x * Z x (T x_1)) -/ exact sum_comm
  have E:2*∑ a∈S,t a*z a≤∑ p∈range k,(y p*y p+(∑ i∈S,Z p i*t i)^2):=by
    simp only [z,mul_comm (t _),sum_mul,mul_assoc];rw [sum_comm,mul_sum];refine sum_le_sum fun p _=>?_
    --> p : ℕ;  x✝ : p ∈ range k  ⊢ 2 * ∑ x ∈ S, y p * (Z p x * t x) ≤ y p * y p + (∑ i ∈ S, Z p i * t i) ^ 2
    rw [←mul_sum];/-> ⊢ 2 * (y p * ∑ i ∈ S, Z p i * t i) ≤ y p * y p + (∑ i ∈ S, Z p i * t i) ^ 2 -/ linarith [sq_nonneg (y p-∑ i∈S,Z p i*t i)]
  simp only [sum_add_distrib,←mul_sum] at A E;/-> A : ∑ x ∈ range n, D (T x) * t (T x) ^ 2 + 2 * ∑ i ∈ range n, t (T i) * z (T i) + ∑ x ∈ range n, w (T x) * (z (T x) * z (T x)) ≤ ∑ x ∈ S, D x * t x ^ 2 + 2 * ∑ i ∈ S, t i * z i + ∑ x ∈ S, w x * (z x * z x);  E : 2 * ∑ a ∈ S, t a * z a ≤ ∑ x ∈ range k, y x * y x + ∑ x ∈ range k, (∑ i ∈ S, Z x i * t i) ^ 2 -/ linarith
lemma om0 (s n):0≤om s n := by unfold om;/-> ⊢ 0 ≤ if n < en s + 300000 then 0 else 1048576 / ↑(n - en s) -/ split_ifs <;> positivity
lemma om1 {s n} (h:en s+300000≤n) (d:ℝ) (e:d=(n-en s)/1048576):om s n*d=1 := by
  have:(0:ℝ)<n-en s:=sub_pos.2 (by norm_cast;/-> ⊢ en s < n -/ omega)
  rw [om,if_neg (by omega),Nat.cast_sub (by omega),e];/-> ⊢ 1048576 / (↑n - ↑(en s)) * ((↑n - ↑(en s)) / 1048576) = 1 -/ field_simp
lemma ppq {s} (h:ok3a s) (k:ok2 s) (t:ℕ×ℕ→ℝ):0≤∑ i∈range (M s)×ˢrange (M s),(dd s i.1+dd s i.2+e0 s)*t i^2+∑ m∈range (nx s),(∑ i∈range (M s)×ˢrange (M s),X s m i.1 i.2*t i)^2 := by
  obtain ⟨-,-,a,b⟩:=h
  --> a : ∀ j < n2 s, T2 s j 0 < M s ∧ T2 s j 1 < M s ∧ s2 s (T2 s j 0) (T2 s j 1) < en s + 300000 ∧ ∀ i < n2 s, i = j ∨ ¬(T2 s i 0 = T2 s j 0 ∧ T2 s i 1 = T2 s j 1)
  --> b : ∀ a < M s, ∀ b < M s, en s + 300000 ≤ s2 s a b ∨ 0 < ∑ j ∈ range (n2 s), if T2 s j 0 = a ∧ T2 s j 1 = b then 1 else 0
  refine cert (n2 s) _ (fun j=>(T2 s j 0,T2 s j 1)) _ _ (fun i=>O2 s i.1 i.2) t _ (Y2 s) (fun j l=>?_) (fun j l i m=>?_) (fun _=>om0 _ _) (fun i m=>?_) ?_
  --> j : ℕ;  l : j < n2 s
  --> ⊢ (T2 s j 0, T2 s j 1) ∈ range (M s) ×ˢ range (M s) ∧ O2 s (T2 s j 0, T2 s j 1).1 (T2 s j 0, T2 s j 1).2 = 0
  · obtain ⟨x,y,z,-⟩:=a j l;/-> x : T2 s j 0 < M s;  y : T2 s j 1 < M s;  z : s2 s (T2 s j 0) (T2 s j 1) < en s + 300000 -/ simp [x,y,O2,om,z]
  --> j : ℕ;  l : j < n2 s;  i : ℕ;  m : i < n2 s  ⊢ (T2 s i 0, T2 s i 1) = (T2 s j 0, T2 s j 1) → i = j
  · have:=(a j l).2.2.2 i m;clear a b;/-> this : i = j ∨ ¬(T2 s i 0 = T2 s j 0 ∧ T2 s i 1 = T2 s j 1) -/ grind
  --> i : ℕ × ℕ;  m : i ∈ range (M s) ×ˢ range (M s)
  --> ⊢ (∃ j < n2 s, (T2 s j 0, T2 s j 1) = i) ∨ t i = 0 ∨ O2 s i.1 i.2 * (dd s i.1 + dd s i.2 + e0 s) = 1
  · simp at m;rcases b _ m.1 _ m.2 with c|c
    --> m : i.1 < M s ∧ i.2 < M s;  c : en s + 300000 ≤ s2 s i.1 i.2
    · exact .inr (.inr (om1 c _ (by simp [dd,e0,s2];/-> ⊢ ↑(dn s i.1) / 1048576 - 32 + (↑(dn s i.2) / 1048576 - 32) + (96 - ↑(en s) / 1048576) = (↑(dn s i.1) + ↑(dn s i.2) + 33554432 - ↑(en s)) / 1048576 -/ ring)))
    --> m : i.1 < M s ∧ i.2 < M s
    --> c : 0 < ∑ j ∈ range (n2 s), if T2 s j 0 = i.1 ∧ T2 s j 1 = i.2 then 1 else 0
    · obtain ⟨j,x,y⟩:=exists_ne_zero_of_sum_ne_zero c.ne';/-> j : ℕ;  x : j ∈ range (n2 s);  y : (if T2 s j 0 = i.1 ∧ T2 s j 1 = i.2 then 1 else 0) ≠ 0 -/ exact .inl ⟨j,mem_range.1 x,by simpa [Prod.ext_iff] using y⟩
  --> ⊢ 0 ≤ qf_ (n2 s) (fun j => t (T2 s j 0, T2 s j 1)) fun i j => kd i j * (dd s (T2 s i 0, T2 s i 1).1 + dd s (T2 s i 0, T2 s i 1).2 + e0 s) + 2 * ∑ p ∈ range (nx s), Y2 s i p * X s p (T2 s j 0, T2 s j 1).1 (T2 s j 0, T2 s j 1).2 - ∑ a ∈ range (M s) ×ˢ range (M s), O2 s a.1 a.2 * ((∑ p ∈ range (nx s), Y2 s i p * X s p a.1 a.2) * ∑ p ∈ range (nx s), Y2 s j p * X s p a.1 a.2) - ∑ p ∈ range (nx s), Y2 s i p * Y2 s j p
  · have:=k.2.1 fun j=>t (T2 s j 0,T2 s j 1)
    --> this : 0 ≤ ∑ i ∈ range (n2 s), ∑ j ∈ range (n2 s), t (T2 s i 0, T2 s i 1) * (fun i j => F2 s i j) i j * t (T2 s j 0, T2 s j 1)
    simpa only [qf_,F2,Z2,sum_product,mul_assoc] using this
def S3 (n:ℕ) (f:ℕ→ℕ→ℕ→ℝ):=∑ a∈range n,∑ b∈range n,∑ c∈range n,f a b c
lemma S3a (n f):S3 n f=S3 n fun a b c=>f b a c:=sum_comm
lemma S3b (n f):S3 n f=S3 n fun a b c=>f a c b:=sum_congr rfl fun _ _=>sum_comm
lemma proj {s p} (l:zk s p<M s) {t} (D:Db t):S3 (M s) (fun a k b=>PZ s p a k b*t a k b)=∑ a∈range (M s),∑ b∈range (M s),XT s (zm s p) a b*t a (zk s p) b := by
  have A (n f):S3 n f=S3 n (fun a b c=>f a b c+f b a c+f c a b+f c b a+f b c a+f a c b)/6 := by
    have a:=S3a n f;have b:=a.trans (S3b _ _);have c:=b.trans (S3a _ _);have d:=c.trans (S3b _ _);have e:=S3b n f
    --> a : S3 n f = S3 n fun a b c => f b a c;  b : S3 n f = S3 n fun a b c => f c a b
    --> c : S3 n f = S3 n fun a b c => f c b a;  d : S3 n f = S3 n fun a b c => f b c a
    --> e : S3 n f = S3 n fun a b c => f a c b
    simp only [S3,sum_add_distrib] at a b c d e ⊢;linarith
  trans S3 (M s) fun a k b=>Z s p a k b*t a k b
  --> ⊢ (S3 (M s) fun a k b => PZ s p a k b * t a k b) = S3 (M s) fun a k b => Z s p a k b * t a k b
  · rw [A,A _ fun a k b=>Z s p a k b*t a k b];congr 2;funext a b c
    --> a b c : ℕ
    --> ⊢ PZ s p a b c * t a b c + PZ s p b a c * t b a c + PZ s p c a b * t c a b + PZ s p c b a * t c b a + PZ s p b c a * t b c a + PZ s p a c b * t a c b = Z s p a b c * t a b c + Z s p b a c * t b a c + Z s p c a b * t c a b + Z s p c b a * t c b a + Z s p b c a * t b c a + Z s p a c b * t a c b
    simp only [PZ];rw [D.1 b a c,D.1 c a b,D.1 b c a,D.2 a b c];ring
  --> ⊢ (S3 (M s) fun a k b => Z s p a k b * t a k b) = …
  · simp [S3,Z,l]
lemma G3e {s p q} (l:zk s p<M s) (m:zk s q<M s):G3 s p q=S3 (M s) fun a k b=>PZ s p a k b*(om s (s3 s a k b)*PZ s q a k b) := by
  rw [proj l ⟨fun a b c=>by simp only [PZ,s3];ring_nf,fun a b c=>by simp only [PZ,s3];ring_nf⟩,G3,G0]
  simp only [PZ,Z];generalize zk s p=k at *;generalize zk s q=j at *
  --> k : ℕ;  l : k < M s;  j : ℕ;  m : j < M s  ⊢ (long)
  generalize XT s (zm s p)=x;generalize XT s (zm s q)=y
  --> x y : ℕ → ℕ → ℝ  ⊢ (long)
  trans (∑ a∈range (M s),∑ b∈range (M s),((if k=j then (om s (s3 s a k b)*x a b*(2*y a b+y b a)) else 0)+(if a=j then om s (s3 s a k b)*x a b*(-2*y k b-y b k) else 0)+(if b=j then om s (s3 s a k b)*x a b*(y a k-y k a) else 0)))/6
  · simp only [sum_add_distrib,sum_ite_irrel,sum_const_zero,sum_ite_eq',mem_range,m,if_true]
  · simp only [sum_div];refine sum_congr rfl fun a _=>sum_congr rfl fun b _=>?_
    --> a : ℕ;  x✝¹ : a ∈ range (M s);  b : ℕ;  x✝ : b ∈ range (M s)  ⊢ (long)
    split_ifs <;> ring
lemma ppp {s} (h:ok3b s) (k:ok2 s) (z:okz s) {t} (D:Db t) (P:∀ a<M s,∀ b<M s,∀ c<M s,((ox s a+ox s b+ox s c+s)%2=1→t a b c=0)∧((oy s a+oy s b+oy s c+s)%2=1→t a b c=0)∧t a b c=(-1)^s*sg s a*sg s b*sg s c*t (os s a) (os s b) (os s c)):0≤S3 (M s) (fun a b c=>(dd s a+dd s b+dd s c+e0 s)*t a b c^2)+∑ m∈range (nx s),∑ k∈range (M s),(∑ a∈range (M s),∑ b∈range (M s),XT s m a b*t a k b)^2 := by
  obtain ⟨a,b,c⟩:=h
  --> a : ∀ j < n3 s, T3 s j 0 < M s ∧ T3 s j 1 < M s ∧ T3 s j 2 < M s ∧ s3 s (T3 s j 0) (T3 s j 1) (T3 s j 2) < en s + 300000 ∧ ∀ i < n3 s, i = j ∨ ¬(T3 s i 0 = T3 s j 0 ∧ T3 s i 1 = T3 s j 1 ∧ T3 s i 2 = T3 s j 2)
  --> b : ∀ a < M s, ∀ b < M s, ∀ c < M s, en s + 300000 ≤ s3 s a b c ∨ (ox s a + ox s b + ox s c + s) % 2 = 1 ∨ (oy s a + oy s b + oy s c + s) % 2 = 1 ∨ 0 < ∑ j ∈ range (n3 s), if T3 s j 0 = a ∧ T3 s j 1 = b ∧ T3 s j 2 = c then 1 else 0
  have zz {p} (m:p∈range (nz s)):=(z p (mem_range.1 m)).2.1
  --> zz : ∀ {p : ℕ}, p ∈ range (nz s) → zk s p < M s
  have A:=cert (n3 s) (nz s) (fun j=>(T3 s j 0,T3 s j 1,T3 s j 2)) (range (M s)×ˢrange (M s)×ˢrange (M s)) (fun i=>dd s i.1+dd s i.2.1+dd s i.2.2+e0 s) (fun i=>om s (s3 s i.1 i.2.1 i.2.2)) (fun i=>t i.1 i.2.1 i.2.2) (fun p i=>PZ s p i.1 i.2.1 i.2.2) (Y3 s) (fun j l=>?_) (fun j l i m=>?_) (fun _=>om0 _ _) (fun i m=>?_) ?_
  --> A : 0 ≤ ∑ i ∈ range (M s) ×ˢ range (M s) ×ˢ range (M s), (dd s i.1 + dd s i.2.1 + dd s i.2.2 + e0 s) * t i.1 i.2.1 i.2.2 ^ 2 + ∑ p ∈ range (nz s), (∑ i ∈ range (M s) ×ˢ range (M s) ×ˢ range (M s), PZ s p i.1 i.2.1 i.2.2 * t i.1 i.2.1 i.2.2) ^ 2
  · simp only [sum_product] at A;refine A.trans (add_le_add le_rfl ?_)
    --> A : 0 ≤ ∑ x ∈ range (M s), ∑ x_1 ∈ range (M s), ∑ x_2 ∈ range (M s), (dd s x + dd s x_1 + dd s x_2 + e0 s) * t x x_1 x_2 ^ 2 + ∑ x ∈ range (nz s), (∑ x_1 ∈ range (M s), ∑ x_2 ∈ range (M s), ∑ x_3 ∈ range (M s), PZ s x x_1 x_2 x_3 * t x_1 x_2 x_3) ^ 2
    --> ⊢ ∑ x ∈ range (nz s), (∑ x_1 ∈ range (M s), ∑ x_2 ∈ range (M s), ∑ x_3 ∈ range (M s), PZ s x x_1 x_2 x_3 * t x_1 x_2 x_3) ^ 2 ≤ …
    have:=sinj (n:=nz s) (T:=fun p=>(zm s p,zk s p)) (S:=range (nx s)×ˢrange (M s)) (fun i=>(∑ a∈range (M s),∑ b∈range (M s),XT s i.1 a b*t a i.2 b)^2) (fun j l=>by simp [(z j l).1,(z j l).2.1]) (fun j l i m=>by have:=(z j l).2.2 i m;clear * - this;grind) fun _ _=>.inr (sq_nonneg _)
    --> this : ∑ j ∈ range (nz s), (∑ a ∈ range (M s), ∑ b ∈ range (M s), XT s (zm s j, zk s j).1 a b * t a (zm s j, zk s j).2 b) ^ 2 ≤ ∑ i ∈ range (nx s) ×ˢ range (M s), (∑ a ∈ range (M s), ∑ b ∈ range (M s), XT s i.1 a b * t a i.2 b) ^ 2
    rw [sum_product] at this
    --> this : … ≤ ∑ x ∈ range (nx s), ∑ y ∈ range (M s), (∑ a ∈ range (M s), ∑ b ∈ range (M s), XT s (x, y).1 a b * t a (x, y).2 b) ^ 2
    exact (sum_congr rfl fun p m=>congrArg (·^2) (proj (zz m) D)).trans_le this
  --> j : ℕ;  l : j < n3 s
  --> ⊢ (T3 s j 0, T3 s j 1, T3 s j 2) ∈ range (M s) ×ˢ range (M s) ×ˢ range (M s) ∧ om s (s3 s (T3 s j 0, T3 s j 1, T3 s j 2).1 (T3 s j 0, T3 s j 1, T3 s j 2).2.1 (T3 s j 0, T3 s j 1, T3 s j 2).2.2) = 0
  · obtain ⟨x,y,w,z,-⟩:=a j l;/-> x : T3 s j 0 < M s;  y : T3 s j 1 < M s;  w : T3 s j 2 < M s;  z : s3 s (T3 s j 0) (T3 s j 1) (T3 s j 2) < en s + 300000 -/ simp [x,y,w,om,z]
  --> j : ℕ;  l : j < n3 s;  i : ℕ;  m : i < n3 s
  --> ⊢ (T3 s i 0, T3 s i 1, T3 s i 2) = (T3 s j 0, T3 s j 1, T3 s j 2) → i = j
  · have:=(a j l).2.2.2.2 i m;clear * - this;/-> this : i = j ∨ ¬(T3 s i 0 = T3 s j 0 ∧ T3 s i 1 = T3 s j 1 ∧ T3 s i 2 = T3 s j 2) -/ grind
  --> i : ℕ × ℕ × ℕ;  m : i ∈ range (M s) ×ˢ range (M s) ×ˢ range (M s)
  --> ⊢ (∃ j < n3 s, (T3 s j 0, T3 s j 1, T3 s j 2) = i) ∨ t i.1 i.2.1 i.2.2 = 0 ∨ om s (s3 s i.1 i.2.1 i.2.2) * (dd s i.1 + dd s i.2.1 + dd s i.2.2 + e0 s) = 1
  · simp at m;have p:=P _ m.1 _ m.2.1 _ m.2.2
    --> m : i.1 < M s ∧ i.2.1 < M s ∧ i.2.2 < M s
    --> p : ((ox s i.1 + ox s i.2.1 + ox s i.2.2 + s) % 2 = 1 → t i.1 i.2.1 i.2.2 = 0) ∧ ((oy s i.1 + oy s i.2.1 + oy s i.2.2 + s) % 2 = 1 → t i.1 i.2.1 i.2.2 = 0) ∧ t i.1 i.2.1 i.2.2 = (-1) ^ s * sg s i.1 * sg s i.2.1 * sg s i.2.2 * t (os s i.1) (os s i.2.1) (os s i.2.2)
    rcases b _ m.1 _ m.2.1 _ m.2.2 with c|c|c|c
    --> c : en s + 300000 ≤ s3 s i.1 i.2.1 i.2.2
    · exact .inr (.inr (om1 c _ (by simp [dd,e0,s3];/-> ⊢ ↑(dn s i.1) / 1048576 - 32 + (↑(dn s i.2.1) / 1048576 - 32) + (↑(dn s i.2.2) / 1048576 - 32) + (96 - ↑(en s) / 1048576) = (↑(dn s i.1) + ↑(dn s i.2.1) + ↑(dn s i.2.2) - ↑(en s)) / 1048576 -/ ring)))
    --> c : (ox s i.1 + ox s i.2.1 + ox s i.2.2 + s) % 2 = 1
    · exact .inr (.inl (p.1 c))
    --> c : (oy s i.1 + oy s i.2.1 + oy s i.2.2 + s) % 2 = 1
    · exact .inr (.inl (p.2.1 c))
    --> c : 0 < ∑ j ∈ range (n3 s), if T3 s j 0 = i.1 ∧ T3 s j 1 = i.2.1 ∧ T3 s j 2 = i.2.2 then 1 else 0
    · obtain ⟨j,x,y⟩:=exists_ne_zero_of_sum_ne_zero c.ne';/-> j : ℕ;  x : j ∈ range (n3 s);  y : (if T3 s j 0 = i.1 ∧ T3 s j 1 = i.2.1 ∧ T3 s j 2 = i.2.2 then 1 else 0) ≠ 0 -/ exact .inl ⟨j,mem_range.1 x,by simpa [Prod.ext_iff] using y⟩
  let x (j):=t (T3 s j 0) (T3 s j 1) (T3 s j 2)
  have C:qf_ (n3 s) x (con s)=0:=sum_eq_zero fun i m=>by
    --> i : ℕ;  m : i ∈ range (n3 s)  ⊢ ∑ j ∈ range (n3 s), x i * con s i j * x j = 0
    rw [mem_range] at m
    --> m : i < n3 s
    obtain ⟨l,c0,c1,c2,c3⟩:=c i m
    --> l : ∀ c < 4, J s i c < n3 s
    --> c0 : T3 s (J s i 0) 0 = T3 s i 1 ∧ T3 s (J s i 0) 1 = T3 s i 0 ∧ T3 s (J s i 0) 2 = T3 s i 2
    --> c1 : T3 s (J s i 1) 0 = T3 s i 2 ∧ T3 s (J s i 1) 1 = T3 s i 1 ∧ T3 s (J s i 1) 2 = T3 s i 0
    --> c2 : T3 s (J s i 2) 0 = T3 s i 0 ∧ T3 s (J s i 2) 1 = T3 s i 2 ∧ T3 s (J s i 2) 2 = T3 s i 1
    --> c3 : T3 s (J s i 3) 0 = os s (T3 s i 0) ∧ T3 s (J s i 3) 1 = os s (T3 s i 1) ∧ T3 s (J s i 3) 2 = os s (T3 s i 2)
    obtain ⟨a0,a1,a2,-⟩:=a i m
    --> a0 : T3 s i 0 < M s;  a1 : T3 s i 1 < M s;  a2 : T3 s i 2 < M s
    have K (i) (l:i<n3 s):∑ j∈range (n3 s),kd i j*x j=x i:=by simp [kd,l]
    simp only [mul_assoc,con,add_mul,sub_mul,div_mul_eq_mul_div,←mul_sum,sum_add_distrib,sum_sub_distrib,←sum_div,K i m,K _ (l 0 (by omega)),K _ (l 1 (by omega)),K _ (l 2 (by omega)),K _ (l 3 (by omega))]
    --> ⊢ x i * (x i + x (J s i 0) + (x i - x (J s i 1) - x (J s i 2)) / 4 + (x i - (-1) ^ s * (sg s (T3 s i 0) * (sg s (T3 s i 1) * (sg s (T3 s i 2) * x (J s i 3)))))) = 0
    refine mul_eq_zero_of_right _ ?_
    --> ⊢ x i + x (J s i 0) + (x i - x (J s i 1) - x (J s i 2)) / 4 + (x i - (-1) ^ s * (sg s (T3 s i 0) * (sg s (T3 s i 1) * (sg s (T3 s i 2) * x (J s i 3))))) = 0
    simp only [x,c0,c1,c2,c3]
    --> ⊢ t (T3 s i 0) (T3 s i 1) (T3 s i 2) + t (T3 s i 1) (T3 s i 0) (T3 s i 2) + (t (T3 s i 0) (T3 s i 1) (T3 s i 2) - t (T3 s i 2) (T3 s i 1) (T3 s i 0) - t (T3 s i 0) (T3 s i 2) (T3 s i 1)) / 4 + (t (T3 s i 0) (T3 s i 1) (T3 s i 2) - (-1) ^ s * (sg s (T3 s i 0) * (sg s (T3 s i 1) * (sg s (T3 s i 2) * t (os s (T3 s i 0)) (os s (T3 s i 1)) (os s (T3 s i 2)))))) = 0
    linear_combination (P _ a0 _ a1 _ a2).2.2+D.1 (T3 s i 0) (T3 s i 1) (T3 s i 2)+D.2 (T3 s i 0) (T3 s i 1) (T3 s i 2)/4
  have:0≤qf_ _ x _:=k.2.2 x
  --> this : 0 ≤ qf_ (n3 s) x fun i j => F3 s i j  ⊢ (long)
  simp only [F3] at this;rw [qadd_,qcm_,C,mul_zero,add_zero] at this
  --> this : 0 ≤ qf_ (n3 s) x fun i j => kd i j * (dd s (T3 s i 0) + dd s (T3 s i 1) + dd s (T3 s i 2) + e0 s) + ∑ p ∈ range (nz s), Y3 s i p * H3 s j p
  --> ⊢ (long)
  refine this.trans_eq (congrArg _ (funext₂ fun i j=>?_))
  --> i j : ℕ  ⊢ (long)
  simp only [H3,mul_sub,sum_sub_distrib,add_sub_assoc]
  refine congrArg _ (congrArg₂ _ (congrArg₂ _ (by simp only [mul_sum,mul_left_comm]) ?_) rfl)
  --> ⊢ ∑ x ∈ range (nz s), Y3 s i x * ∑ q ∈ range (nz s), Y3 s j q * G3 s x q = ∑ a ∈ range (M s) ×ˢ range (M s) ×ˢ range (M s), om s (s3 s a.1 a.2.1 a.2.2) * ((∑ p ∈ range (nz s), Y3 s i p * PZ s p a.1 a.2.1 a.2.2) * ∑ p ∈ range (nz s), Y3 s j p * PZ s p a.1 a.2.1 a.2.2)
  simp only [sum_mul_sum];simp only [mul_sum];symm
  --> ⊢ ∑ x ∈ …, ∑ x_1 ∈ range (nz s), ∑ i_1 ∈ range (nz s), om s (s3 s x.1 x.2.1 x.2.2) * (Y3 s i x_1 * PZ s x_1 x.1 x.2.1 x.2.2 * (Y3 s j i_1 * PZ s i_1 x.1 x.2.1 x.2.2)) = ∑ x ∈ range (nz s), ∑ i_1 ∈ range (nz s), Y3 s i x * (Y3 s j i_1 * G3 s x i_1)
  rw [sum_comm];refine sum_congr rfl fun p l=>?_
  --> p : ℕ;  l : p ∈ range (nz s)
  --> ⊢ ∑ x ∈ …, ∑ i_1 ∈ range (nz s), om s (s3 s x.1 x.2.1 x.2.2) * (Y3 s i p * PZ s p x.1 x.2.1 x.2.2 * …) = ∑ i_1 ∈ range (nz s), Y3 s i p * (Y3 s j i_1 * G3 s p i_1)
  rw [sum_comm];refine sum_congr rfl fun q m=>?_
  --> q : ℕ;  m : q ∈ range (nz s)
  --> ⊢ ∑ x ∈ …, om s (s3 s x.1 x.2.1 x.2.2) * (Y3 s i p * PZ s p x.1 x.2.1 x.2.2 * (Y3 s j q * PZ s q x.1 x.2.1 x.2.2)) = Y3 s i p * (Y3 s j q * G3 s p q)
  simp only [G3e (zz l) (zz m),S3,sum_product,mul_sum]
  --> ⊢ ∑ x ∈ range (M s), ∑ x_1 ∈ range (M s), ∑ x_2 ∈ range (M s), om s (s3 s x x_1 x_2) * (Y3 s i p * PZ s p x x_1 x_2 * (Y3 s j q * PZ s q x x_1 x_2)) = ∑ x ∈ range (M s), ∑ x_1 ∈ range (M s), ∑ i_1 ∈ range (M s), Y3 s i p * (Y3 s j q * (PZ s p x x_1 i_1 * (om s (s3 s x x_1 i_1) * PZ s q x x_1 i_1)))
  exact sum_congr rfl fun _ _=>sum_congr rfl fun _ _=>sum_congr rfl fun _ _=>by ring
end Th

end
noncomputable section
set_option maxHeartbeats 1000000
open MeasureTheory Numerics Finset Real

namespace Tw
open Lo
section
variable {α β:Type} [MeasureSpace α] [MeasureSpace β] {f g:α→ℝ} {a b:ℝ}
structure HI (f:α→ℝ) (a:ℝ):Prop where
  i:Integrable f
  e:∫ x,f x=a
lemma HI.cg (h:HI f a) (e:∀ x,f x=g x) (k:a=b):HI g b:=funext e▸k▸h
lemma HI.add (h:HI f a) (k:HI g b):HI (fun x=>f x+g x) (a+b):=⟨h.1.add k.1,by rw [integral_add h.1 k.1,h.2,k.2]⟩
lemma HI.cm (h:HI f a) (c:ℝ):HI (fun x=>c*f x) (c*a):=⟨h.1.const_mul c,by rw [integral_const_mul,h.2]⟩
lemma HI.sum {ι} {s:Finset ι} {f:ι→α→ℝ} {a:ι→ℝ} (h:∀ i∈s,HI (f i) (a i)):HI (fun x=>∑ i∈s,f i x) (∑ i∈s,a i):=⟨integrable_finset_sum _ fun i z=>(h i z).1,by rw [integral_finset_sum _ fun i z=>(h i z).1];exact sum_congr rfl fun i z=>(h i z).2⟩
lemma HI.sr {n} {f:ℕ→α→ℝ} {a:ℕ→ℝ} (h:∀ i<n,HI (f i) (a i)):HI (fun x=>∑ i∈range n,f i x) (∑ i∈range n,a i):=.sum fun i z=>h i (mem_range.1 z)
lemma HI.comp (h:HI f a) {p:β→α} (m:MeasurePreserving p):HI (fun x=>f (p x)) a:=⟨m.integrable_comp_of_integrable h.1,by rw [←integral_map m.aemeasurable (by rw [m.map_eq];exact h.1.1),m.map_eq,h.2]⟩
lemma HI.le (h:HI f a) (k:HI g b) (e:∀ᵐ x,f x≤g x):a≤b:=h.2▸k.2▸integral_mono_ae h.1 k.1 e
end
lemma rrb (h:okR 3000000) {r:ℝ} (r0:0≤r):r≤RR r∧0<RR r := by
  obtain ⟨n0,c0,h1,h2,h3,h4⟩:=h
  --> n0 : 0 < rn;  c0 : 0 ≤ rc 0;  h1 : ∀ u < rn, rc u * ra u ≤ 0 ∧ -0.1 ≤ ra u
  --> h2 : ∀ i < 3000000, ↑(i + 1) / 50000 ≤ RR (↑i / 50000);  h3 : 0 ≤ RR 0
  --> h4 : 1 ≤ -rc 0 * ra 0 * (↑3000000 / 50000)
  have m (u) (z:u∈range rn) (a b:ℝ) (a0:0≤a) (ab:a≤b):rc u*exp (-ra u*(a*a))≤rc u*exp (-ra u*(b*b)) := by
    have k:=(h1 u (mem_range.1 z)).1
    --> k : rc u * ra u ≤ 0
    have q:=mul_self_le_mul_self a0 ab
    --> q : a * a ≤ b * b
    rcases lt_trichotomy (rc u) 0 with c|c|c
    --> c : rc u < 0
    · have:0≤ra u:=by nlinarith only [k,c]
      exact mul_le_mul_of_nonpos_left (exp_le_exp.2 (by nlinarith only [this,q])) c.le
    --> c : rc u = 0
    · simp [c]
    --> c : 0 < rc u
    · have:ra u≤0:=by nlinarith only [k,c]
      exact mul_le_mul_of_nonneg_left (exp_le_exp.2 (by nlinarith only [this,q])) c.le
  by_cases c:r<60
  --> c : r < 60
  · have a:=Nat.floor_le (show 0≤r*50000 by positivity)
    --> a : ↑⌊r * 50000⌋₊ ≤ r * 50000
    have b:=Nat.lt_floor_add_one (r*50000)
    --> b : r * 50000 < ↑⌊r * 50000⌋₊ + 1
    have d:=h2 ⌊r*50000⌋₊ ((Nat.floor_lt (by positivity)).2 (by push_cast;/-> ⊢ r * 50000 < 3000000 -/ linarith))
    --> d : ↑(⌊r * 50000⌋₊ + 1) / 50000 ≤ RR (↑⌊r * 50000⌋₊ / 50000)
    have e:RR (⌊r*50000⌋₊/50000)≤RR r:=sum_le_sum fun u z=>m u z _ _ (by positivity) (by linarith)
    push_cast at d;/-> d : (↑⌊r * 50000⌋₊ + 1) / 50000 ≤ RR (↑⌊r * 50000⌋₊ / 50000) -/ constructor <;> linarith
  --> c : ¬r < 60
  have a:=single_le_sum (fun u z=>sub_nonneg.2 (m u z 0 r le_rfl r0)) (mem_range.2 n0)
  --> a : rc 0 * rexp (-ra 0 * (r * r)) - rc 0 * rexp (-ra 0 * (0 * 0)) ≤ ∑ x ∈ range rn, (rc x * rexp (-ra x * (r * r)) - rc x * rexp (-ra x * (0 * 0)))
  rw [sum_sub_distrib] at a;change _≤RR r-RR 0 at a
  --> a : rc 0 * rexp (-ra 0 * (r * r)) - rc 0 * rexp (-ra 0 * (0 * 0)) ≤ RR r - RR 0
  simp only [mul_zero,exp_zero] at a
  --> a : rc 0 * rexp (-ra 0 * (r * r)) - rc 0 * 1 ≤ RR r - RR 0
  have b:=mul_le_mul_of_nonneg_left (add_one_le_exp (-ra 0*(r*r))) c0
  --> b : rc 0 * (-ra 0 * (r * r) + 1) ≤ rc 0 * rexp (-ra 0 * (r * r))
  push_cast at h4
  --> h4 : 1 ≤ -rc 0 * ra 0 * (3000000 / 50000)
  have d:=mul_le_mul_of_nonneg_right h4 (mul_self_nonneg r)
  --> d : 1 * (r * r) ≤ -rc 0 * ra 0 * (3000000 / 50000) * (r * r)
  have e:60*r≤r*r:=by nlinarith only [c]
  constructor <;> linarith
lemma hi2 {p q g:ℝ} (hp:0.4<p) (hq:0.4<q) (hg:-0.1≤g) (i j:ℕ):HI (fun x:ℝ×ℝ=>x.1^i*x.2^j*exp (-p*x.1^2-q*x.2^2-g*(x.1-x.2)^2)) (i2 p q g i j) := by
  have Q:0<q+g:=by linarith
  have P:0<p+g-g*(g/(q+g)):=by rw [sub_pos,←mul_div_assoc,div_lt_iff₀ Q];/-> ⊢ g * g < (p + g) * (q + g) -/ nlinarith [mul_pos (sub_pos.2 hp) (sub_pos.2 hq),mul_nonneg (sub_nonneg.2 hg) (show 0≤p+q by linarith)]
  have e:g=g/(q+g)*(q+g):=by field_simp
  simp only [i2]
  --> ⊢ HI … (∑ k ∈ range (j + 1), if k % 2 = 1 then 0 else ↑(j.choose k) * (g / (q + g)) ^ (j - k) * (gm k * (1 / √(q + g)) ^ (k + 1)) * (gm (i + (j - k)) * (1 / √(p + g - g * (g / (q + g)))) ^ (i + (j - k) + 1)))
  generalize g/(q+g)=c at *
  --> c : ℝ;  P : 0 < p + g - g * c;  e : g = c * (q + g)
  --> ⊢ HI … (∑ k ∈ range (j + 1), if k % 2 = 1 then 0 else ↑(j.choose k) * c ^ (j - k) * (gm k * (1 / √(q + g)) ^ (k + 1)) * (gm (i + (j - k)) * (1 / √(p + g - g * c)) ^ (i + (j - k) + 1)))
  have a (k l):HI (fun x:ℝ×ℝ=>gx (p+g-g*c) 0 k x.1*gx (q+g) 0 l x.2) (mom k (p+g-g*c) 0*mom l (q+g) 0):=⟨(ggx P 0 k).int.mul_prod (ggx Q 0 l).int,by rw [←imom P,←imom Q];/-> k l : ℕ  ⊢ ∫ (x : ℝ × ℝ), gx (p + g - g * c) 0 k x.1 * gx (q + g) 0 l x.2 = (∫ (x : ℝ), gx (p + g - g * c) 0 k x) * ∫ (x : ℝ), gx (q + g) 0 l x -/ exact integral_prod_mul _ _⟩
  have m:MeasurePreserving fun x:ℝ×ℝ=>(x.1,x.2-c*x.1):=(MeasurePreserving.id volume).skew_product (g:=fun x y:ℝ=>y-c*x) (by fun_prop) (.of_forall fun x=>(measurePreserving_sub_right volume _).map_eq)
  refine ((HI.sr (n:=j+1) fun k _=>(a (i+(j-k)) k).cm (j.choose k*c^(j-k))).comp m).cg (fun ⟨x,y⟩=>?_) (sum_congr rfl fun k _=>?_)
  --> x✝ : ℝ × ℝ;  x y : ℝ
  --> ⊢ ∑ i_1 ∈ range (j + 1), ↑(j.choose i_1) * c ^ (j - i_1) * (gx (p + g - g * c) 0 (i + (j - i_1)) ((x, y).1, (x, y).2 - c * (x, y).1).1 * gx (q + g) 0 i_1 ((x, y).1, (x, y).2 - c * (x, y).1).2) = (x, y).1 ^ i * (x, y).2 ^ j * rexp (-p * (x, y).1 ^ 2 - q * (x, y).2 ^ 2 - g * ((x, y).1 - (x, y).2) ^ 2)
  · dsimp only
    --> ⊢ ∑ i_1 ∈ range (j + 1), ↑(j.choose i_1) * c ^ (j - i_1) * (gx (p + g - g * c) 0 (i + (j - i_1)) x * gx (q + g) 0 i_1 (y - c * x)) = x ^ i * y ^ j * rexp (-p * x ^ 2 - q * y ^ 2 - g * (x - y) ^ 2)
    rw [show y^j=((y-c*x)+c*x)^j by simp,add_pow,mul_sum,sum_mul]
    --> ⊢ … = ∑ i_1 ∈ range (j + 1), x ^ i * ((y - c * x) ^ i_1 * (c * x) ^ (j - i_1) * ↑(j.choose i_1)) * …
    refine sum_congr rfl fun k _=>?_
    --> k : ℕ;  x✝ : k ∈ range (j + 1)
    --> ⊢ ↑(j.choose k) * c ^ (j - k) * (gx (p + g - g * c) 0 (i + (j - k)) x * gx (q + g) 0 k (y - c * x)) = x ^ i * ((y - c * x) ^ k * (c * x) ^ (j - k) * ↑(j.choose k)) * …
    rw [show -p*x^2-q*y^2-g*(x-y)^2=(-(p+g-g*c)*x^2+2*0*x)+(-(q+g)*(y-c*x)^2+2*0*(y-c*x)) by linear_combination (2*x*y-c*x^2)*e,exp_add]
    --> ⊢ … = … * (rexp (-(p + g - g * c) * x ^ 2 + 2 * 0 * x) * rexp (-(q + g) * (y - c * x) ^ 2 + 2 * 0 * (y - c * x)))
    unfold gx;rw [mul_pow,pow_add];generalize y-c*x=z;/-> z : ℝ  ⊢ ↑(j.choose k) * c ^ (j - k) * (x ^ i * x ^ (j - k) * … * (z ^ k * rexp (-(q + g) * z ^ 2 + 2 * 0 * z))) = x ^ i * (z ^ k * (c ^ (j - k) * x ^ (j - k)) * ↑(j.choose k)) * (rexp (-(p + g - g * c) * x ^ 2 + 2 * 0 * x) * rexp (-(q + g) * z ^ 2 + 2 * 0 * z)) -/ ring
  --> k : ℕ;  x✝ : k ∈ range (j + 1)
  --> ⊢ ↑(j.choose k) * c ^ (j - k) * (mom (i + (j - k)) (p + g - g * c) 0 * mom k (q + g) 0) = …
  · rw [momz P,momz Q];split_ifs with z
    --> z : k % 2 = 1
    --> ⊢ ↑(j.choose k) * c ^ (j - k) * (gm (i + (j - k)) / √(p + g - g * c) ^ (i + (j - k) + 1) * (gm k / √(q + g) ^ (k + 1))) = 0
    · simp [gmo z]
    --> z : ¬k % 2 = 1
    --> ⊢ ↑(j.choose k) * c ^ (j - k) * (gm (i + (j - k)) / √(p + g - g * c) ^ (i + (j - k) + 1) * (gm k / √(q + g) ^ (k + 1))) = …
    · simp only [one_div,inv_pow];/-> ⊢ … = ↑(j.choose k) * c ^ (j - k) * (gm k * (√(q + g) ^ (k + 1))⁻¹) * (gm (i + (j - k)) * (√(p + g - g * c) ^ (i + (j - k) + 1))⁻¹) -/ ring
lemma hp3 {f:Fin 3→ℝ×ℝ→ℝ} {a:Fin 3→ℝ} (h:∀ c,HI (f c) (a c)):HI (fun x:Space×Space=>∏ c,f c (x.1 c,x.2 c)) (∏ c,a c) := by
  have:HI (fun x:Fin 3→ℝ×ℝ=>∏ c,f c (x c)) (∏ c,a c):=⟨Integrable.fintype_prod fun c=>(h c).1,by rw [integral_fintype_prod_volume_eq_prod];simp only [(h _).2]⟩
  exact (this.comp (volume_measurePreserving_arrowProdEquivProdArrow ℝ ℝ (Fin 3)).symm).comp (β:=Space×Space) ((PiLp.volume_preserving_ofLp (Fin 3)).prod (PiLp.volume_preserving_ofLp (Fin 3)))
lemma i2o (p q g) {i j} (h:(i+j)%2=1):i2 p q g i j=0 := by
  refine sum_eq_zero fun k z=>?_
  --> k : ℕ;  z : k ∈ range (j + 1)
  --> ⊢ (if k % 2 = 1 then 0 else ↑(j.choose k) * (g / (q + g)) ^ (j - k) * (gm k * (1 / √(q + g)) ^ (k + 1)) * (gm (i + (j - k)) * (1 / √(p + g - g * (g / (q + g)))) ^ (i + (j - k) + 1))) = 0
  rw [mem_range] at z;split_ifs;/-> z : k < j + 1;  h✝ : k % 2 = 1  ⊢ 0 = 0 -/ rfl
  --> z : k < j + 1;  h✝ : ¬k % 2 = 1
  --> ⊢ ↑(j.choose k) * (g / (q + g)) ^ (j - k) * (gm k * (1 / √(q + g)) ^ (k + 1)) * (gm (i + (j - k)) * (1 / √(p + g - g * (g / (q + g)))) ^ (i + (j - k) + 1)) = 0
  simp [gmo (i:=i+(j-k)) (by omega)]
def gg (s m:ℕ):=pr (pe s m) (px s m) (py s m) (pz s m)
structure Hy (s:ℕ):Prop where
  r:okR 3000000
  a:ok2a s
  e:∀ m<M s,eb (pe s m)=0∧0.2<ea (pe s m)
variable {s:ℕ}
lemma hk0 (h:Hy s) {a b c d} (A:a<M s) (B:b<M s) (C:c<M s) (D:d<M s):HI (fun x:Space×Space=>RR ‖x.1-x.2‖*(gg s a x.1*gg s b x.1*gg s c x.2*gg s d x.2)) (K0 s (did s a b) (did s c d)) := by
  have q {a b} (A:a<M s) (B:b<M s) (k:Fin 3):qa s (dq s (did s a b) k)=ea (pe s a)+ea (pe s b)∧qi s (dq s (did s a b) k)=pw s a k+pw s b k := by
    obtain ⟨x,y,z⟩:=h.a.1 a A b B k k.2
    --> x : qe s (dq s (did s a b) ↑k) = min (pe s a) (pe s b)
    --> y : Numerics.qf s (dq s (did s a b) ↑k) = max (pe s a) (pe s b)
    --> z : di s (did s a b) ↑k = pw s a ↑k + pw s b ↑k
    refine ⟨?_,z⟩;rw [qa,x,y];/-> ⊢ ea (min (pe s a) (pe s b)) + ea (max (pe s a) (pe s b)) = ea (pe s a) + ea (pe s b) -/ rcases le_total (pe s a) (pe s b) with l|l <;> simp [l,add_comm]
  have e (p q u):I2 s p q u=i2 (qa s p) (qa s q) (ra u) (qi s p) (qi s q):=by unfold I2;split_ifs with z;exact (i2o _ _ _ z).symm;/-> z : ¬(qi s p + qi s q) % 2 = 1  ⊢ i2 (qa s p) (qa s q) (ra u) (qi s p) (qi s q) = i2 (qa s p) (qa s q) (ra u) (qi s p) (qi s q) -/ rfl
  have:=HI.sr fun u z=>(hp3 fun k=>hi2 (p:=ea (pe s a)+ea (pe s b)) (q:=ea (pe s c)+ea (pe s d)) (by linarith [(h.e a A).2,(h.e b B).2]) (by linarith [(h.e c C).2,(h.e d D).2]) (h.r.2.2.1 u z).2 (pw s a k+pw s b k) (pw s c k+pw s d k)).cm (rc u)
  refine this.cg (fun x=>?_) (sum_congr rfl fun u _=>?_)
  --> x : Space × Space
  --> ⊢ ∑ i ∈ range rn, rc i * ∏ c_1, (x.1.ofLp c_1, x.2.ofLp c_1).1 ^ (pw s a ↑c_1 + pw s b ↑c_1) * (x.1.ofLp c_1, x.2.ofLp c_1).2 ^ (pw s c ↑c_1 + pw s d ↑c_1) * rexp (-(ea (pe s a) + ea (pe s b)) * (x.1.ofLp c_1, x.2.ofLp c_1).1 ^ 2 - (ea (pe s c) + ea (pe s d)) * (x.1.ofLp c_1, x.2.ofLp c_1).2 ^ 2 - ra i * ((x.1.ofLp c_1, x.2.ofLp c_1).1 - (x.1.ofLp c_1, x.2.ofLp c_1).2) ^ 2) = …
  · rw [RR,sum_mul];refine sum_congr rfl fun u _=>?_
    --> u : ℕ;  x✝ : u ∈ range rn
    --> ⊢ rc u * ∏ c_1, … * rexp (… - ra u * …) = rc u * rexp (-ra u * (‖x.1 - x.2‖ * ‖x.1 - x.2‖)) * …
    rw [←sq,ns3,Fin.prod_univ_three]
    simp only [PiLp.sub_apply]
    generalize x.1 0-x.2 0=X,x.1 1-x.2 1=Y,x.1 2-x.2 2=Z
    --> X Y Z : ℝ  ⊢ (long)
    simp [gg,pr,g1,pw,(h.e a A).1,(h.e b B).1,(h.e c C).1,(h.e d D).1,sub_eq_add_neg,add_mul,mul_add,exp_add,pow_add,-mul_eq_mul_left_iff];ring
  --> u : ℕ;  x✝ : u ∈ range rn
  --> ⊢ rc u * ∏ c_1, i2 (ea (pe s a) + ea (pe s b)) (ea (pe s c) + ea (pe s d)) (ra u) (pw s a ↑c_1 + pw s b ↑c_1) (pw s c ↑c_1 + pw s d ↑c_1) = rc u * I2 s (dq s (did s a b) 0) (dq s (did s c d) 0) u * I2 s (dq s (did s a b) 1) (dq s (did s c d) 1) u * I2 s (dq s (did s a b) 2) (dq s (did s c d) 2) u
  · have w (k:Fin 3):=e (dq s (did s a b) k) (dq s (did s c d) k) u
    --> w : ∀ (k : Fin 3), I2 s (dq s (did s a b) ↑k) (dq s (did s c d) ↑k) u = i2 (qa s (dq s (did s a b) ↑k)) (qa s (dq s (did s c d) ↑k)) (ra u) (qi s (dq s (did s a b) ↑k)) (qi s (dq s (did s c d) ↑k))
    simp only [q A B,q C D] at w
    --> w : ∀ (k : Fin 3), … = i2 (ea (pe s a) + ea (pe s b)) (ea (pe s c) + ea (pe s d)) (ra u) (pw s a ↑k + pw s b ↑k) (pw s c ↑k + pw s d ↑k)
    simp only [←w];rw [Fin.prod_univ_three];simp only [mul_assoc];/-> ⊢ rc u * (I2 s (dq s (did s a b) ↑0) (dq s (did s c d) ↑0) u * (I2 s (dq s (did s a b) ↑1) (dq s (did s c d) ↑1) u * I2 s (dq s (did s a b) ↑2) (dq s (did s c d) ↑2) u)) = rc u * (… * (… * …)) -/ rfl
def c0 (s v:ℕ) (x y:Space):=∑ m∈range (M s),∑ t∈range (cn s v m),cf s (co s v m+t)*(gg s m x*gg s (pn s (cp s v m+t)) y)
def ch (s v:ℕ) (x y:Space):=c0 s v x y+cs s v*c0 s v y x
lemma msw:MeasurePreserving fun x:Space×Space=>(x.2,x.1):=Measure.measurePreserving_swap
lemma hk1 (h:Hy s) {u v} (l:u≤v) (V:v<nr s):HI (fun x:Space×Space=>RR ‖x.1-x.2‖*ch s v x.1 x.2*ch s u x.1 x.2) (K1 s u v) := by
  obtain ⟨-,h2,h3,h4,h5⟩:=h.a
  --> h2 : ∀ m < M s, ∀ n < M s, did s m n < nd s
  --> h3 : ∀ a < nd s, ∀ b < nd s, dlo s a ≤ b ∧ b < dlo s a + dln s a ∨ (di s a 0 + di s b 0) % 2 = 1 ∨ (di s a 1 + di s b 1) % 2 = 1 ∨ (di s a 2 + di s b 2) % 2 = 1
  --> h4 : ∀ v < nr s, cs s v * cs s v = 1 ∧ ∀ u < v + 1, hi s u ≤ hi s v
  --> h5 : ∀ v < nr s, ∀ m < M s, ∀ t < cn s v m, pm s (cp s v m + t) = m ∧ pn s (cp s v m + t) < M s ∧ cp s v m + t < hi s v
  have U:=l.trans_lt V
  --> U : u < nr s
  have k1 {a b} (A:a<M s) (B:b<M s):HI (fun x:Space×Space=>RR ‖x.1-x.2‖*gg s a x.1*gg s b x.2*c0 s v x.1 x.2) (∑ m∈range (M s),KS s v m (did s a m) b) := by
    simp only [c0,mul_sum,KS]
    --> ⊢ HI (fun x => ∑ x_1 ∈ range (M s), ∑ i ∈ range (cn s v x_1), … * (cf s (co s v x_1 + i) * (gg s x_1 x.1 * gg s (pn s (cp s v x_1 + i)) x.2))) (∑ m ∈ range (M s), ∑ t ∈ range (cn s v m), if dlo s (did s a m) ≤ did s b (pn s (cp s v m + t)) ∧ did s b (pn s (cp s v m + t)) < dlo s (did s a m) + dln s (did s a m) then cf s (co s v m + t) * KT s (did s a m) (did s b (pn s (cp s v m + t)) - dlo s (did s a m)) else 0)
    refine .sr fun m z=>.sr fun t w=>?_
    --> m : ℕ;  z : m < M s;  t : ℕ;  w : t < cn s v m
    --> ⊢ HI (fun x => … * (cf s (co s v m + t) * (gg s m x.1 * gg s (pn s (cp s v m + t)) x.2))) (if … then … else 0)
    have N:=(h5 v V m z t w).2.1
    --> N : pn s (cp s v m + t) < M s
    refine ((hk0 h A z B N).cm (cf s (co s v m+t))).cg (fun x=>by ring) ?_
    --> ⊢ cf s (co s v m + t) * K0 s (did s a m) (did s b (pn s (cp s v m + t))) = if … then … else 0
    split_ifs with c
    --> c : dlo s (did s a m) ≤ did s b (pn s (cp s v m + t)) ∧ did s b (pn s (cp s v m + t)) < dlo s (did s a m) + dln s (did s a m)
    --> ⊢ cf s (co s v m + t) * K0 s (did s a m) (did s b (pn s (cp s v m + t))) = cf s (co s v m + t) * KT s (did s a m) (did s b (pn s (cp s v m + t)) - dlo s (did s a m))
    · rw [KT,if_pos (by omega),Nat.add_sub_cancel' c.1]
    --> c : ¬(dlo s (did s a m) ≤ did s b (pn s (cp s v m + t)) ∧ did s b (pn s (cp s v m + t)) < dlo s (did s a m) + dln s (did s a m))
    --> ⊢ cf s (co s v m + t) * K0 s (did s a m) (did s b (pn s (cp s v m + t))) = 0
    · have:=(h3 _ (h2 a A m z) _ (h2 b B _ N)).resolve_left c
      --> this : (di s (did s a m) 0 + di s (did s b (pn s (cp s v m + t))) 0) % 2 = 1 ∨ (di s (did s a m) 1 + di s (did s b (pn s (cp s v m + t))) 1) % 2 = 1 ∨ (di s (did s a m) 2 + di s (did s b (pn s (cp s v m + t))) 2) % 2 = 1
      unfold di at this
      --> this : (qi s (dq s (did s a m) 0) + qi s (dq s (did s b (pn s (cp s v m + t))) 0)) % 2 = 1 ∨ (qi s (dq s (did s a m) 1) + qi s (dq s (did s b (pn s (cp s v m + t))) 1)) % 2 = 1 ∨ (qi s (dq s (did s a m) 2) + qi s (dq s (did s b (pn s (cp s v m + t))) 2)) % 2 = 1
      rcases this with e|e|e <;> simp only [K0,I2,e,if_true,mul_zero,zero_mul,sum_const_zero]
  have k2:HI (fun x:Space×Space=>RR ‖x.1-x.2‖*ch s v x.1 x.2*c0 s u x.1 x.2) (∑ m∈range (M s),∑ t∈range (cn s u m),cf s (co s u m+t)*KY s v (cp s u m+t)) := by
    simp only [c0,mul_sum]
    --> ⊢ HI (fun x => ∑ x_1 ∈ range (M s), ∑ i ∈ range (cn s u x_1), RR ‖x.1 - x.2‖ * ch s v x.1 x.2 * (cf s (co s u x_1 + i) * (gg s x_1 x.1 * gg s (pn s (cp s u x_1 + i)) x.2))) …
    refine .sr fun m z=>.sr fun t w=>?_
    --> m : ℕ;  z : m < M s;  t : ℕ;  w : t < cn s u m
    --> ⊢ HI (fun x => RR ‖x.1 - x.2‖ * ch s v x.1 x.2 * (cf s (co s u m + t) * (gg s m x.1 * gg s (pn s (cp s u m + t)) x.2))) (cf s (co s u m + t) * KY s v (cp s u m + t))
    obtain ⟨a,b,c⟩:=h5 u U m z t w
    --> a : pm s (cp s u m + t) = m;  b : pn s (cp s u m + t) < M s;  c : cp s u m + t < hi s u
    refine (((k1 z b).add (((k1 b z).comp msw).cm (cs s v))).cm (cf s (co s u m+t))).cg (fun x=>?_) ?_
    --> x : Space × Space
    --> ⊢ cf s (co s u m + t) * (RR ‖x.1 - x.2‖ * gg s m x.1 * gg s (pn s (cp s u m + t)) x.2 * c0 s v x.1 x.2 + cs s v * (RR ‖(x.2, x.1).1 - (x.2, x.1).2‖ * gg s (pn s (cp s u m + t)) (x.2, x.1).1 * gg s m (x.2, x.1).2 * c0 s v (x.2, x.1).1 (x.2, x.1).2)) = …
    · simp only [ch,norm_sub_rev x.2];/-> ⊢ cf s (co s u m + t) * (… + cs s v * (RR ‖x.1 - x.2‖ * gg s (pn s (cp s u m + t)) x.2 * gg s m x.1 * c0 s v x.2 x.1)) = RR ‖x.1 - x.2‖ * (c0 s v x.1 x.2 + cs s v * c0 s v x.2 x.1) * … -/ ring
    --> ⊢ cf s (co s u m + t) * (∑ m_1 ∈ range (M s), KS s v m_1 (did s m m_1) (pn s (cp s u m + t)) + cs s v * ∑ m_1 ∈ range (M s), KS s v m_1 (did s (pn s (cp s u m + t)) m_1) m) = cf s (co s u m + t) * KY s v (cp s u m + t)
    · rw [KY,KYt,if_pos (c.trans_le ((h4 v V).2 u (by omega))),a,sum_add_distrib,mul_sum]
  refine (k2.add ((k2.comp msw).cm (cs s u*cs s v))).cg (fun x=>?_) (by unfold K1;/-> ⊢ ∑ m ∈ range (M s), ∑ t ∈ range (cn s u m), cf s (co s u m + t) * KY s v (cp s u m + t) + cs s u * cs s v * ∑ m ∈ range (M s), ∑ t ∈ range (cn s u m), cf s (co s u m + t) * KY s v (cp s u m + t) = (1 + cs s u * cs s v) * ∑ m ∈ range (M s), ∑ t ∈ range (cn s u m), cf s (co s u m + t) * KY s v (cp s u m + t) -/ ring)
  --> x : Space × Space
  --> ⊢ RR ‖x.1 - x.2‖ * ch s v x.1 x.2 * c0 s u x.1 x.2 + cs s u * cs s v * (RR ‖(x.2, x.1).1 - (x.2, x.1).2‖ * ch s v (x.2, x.1).1 (x.2, x.1).2 * c0 s u (x.2, x.1).1 (x.2, x.1).2) = …
  simp only [ch,norm_sub_rev x.2]
  --> ⊢ RR ‖x.1 - x.2‖ * (c0 s v x.1 x.2 + cs s v * c0 s v x.2 x.1) * c0 s u x.1 x.2 + cs s u * cs s v * (RR ‖x.1 - x.2‖ * (c0 s v x.2 x.1 + cs s v * c0 s v x.1 x.2) * c0 s u x.2 x.1) = RR ‖x.1 - x.2‖ * (c0 s v x.1 x.2 + cs s v * c0 s v x.2 x.1) * (c0 s u x.1 x.2 + cs s u * c0 s u x.2 x.1)
  linear_combination RR ‖x.1-x.2‖*cs s u*c0 s v x.1 x.2*c0 s u x.2 x.1*(h4 v V).1
lemma hk (h:Hy s) (k:ok2 s) (o:ℕ→Space→ℝ) (g:∀ m<M s,∀ x,gg s m x=∑ a∈range (M s),L s m a*o a x) (N:ℕ→ℝ):∃ v≤∑ u∈range (nr s),N u^2,HI (fun x:Space×Space=>RR ‖x.1-x.2‖*(∑ u∈range (nr s),N u*∑ a∈range (M s),∑ b∈range (M s),X s u a b*(o a x.1*o b x.2))^2) v := by
  have kk (u) (U:u<nr s) (v) (V:v<nr s):HI (fun x:Space×Space=>RR ‖x.1-x.2‖*ch s v x.1 x.2*ch s u x.1 x.2) (K s u v) := by
    unfold K;split_ifs with l;/-> l : u ≤ v  ⊢ HI (fun x => RR ‖x.1 - x.2‖ * ch s v x.1 x.2 * ch s u x.1 x.2) (K1 s u v) -/ exact hk1 h l V
    --> l : ¬u ≤ v  ⊢ HI (fun x => RR ‖x.1 - x.2‖ * ch s v x.1 x.2 * ch s u x.1 x.2) (K1 s v u)
    exact (hk1 h (not_le.1 l).le U).cg (fun x=>by ring) rfl
  have e0 (v) (V:v<nr s) (x y):c0 s v x y=∑ a∈range (M s),∑ b∈range (M s),X2 s v a b*(o a x*o b y) := by
    have this (a b):X2 s v a b=∑ m∈range (M s),L s m a*X1 s v b m:=sum_congr rfl fun m _=>by split_ifs with z;simp [X1,z];/-> a b m : ℕ;  x✝ : m ∈ range (M s);  z : ¬cn s v m = 0  ⊢ L s m a * X1 s v b m = L s m a * X1 s v b m -/ rfl
    simp only [this,X1,mul_sum,sum_mul];rw [sum_comm_cycle]
    --> ⊢ c0 s v x y = ∑ z ∈ range (M s), ∑ x_1 ∈ range (M s), ∑ y_1 ∈ range (M s), ∑ i ∈ range (cn s v z), L s z x_1 * (cf s (co s v z + i) * L s (pn s (cp s v z + i)) y_1) * (o x_1 x * o y_1 y)
    refine sum_congr rfl fun m z=>?_
    --> m : ℕ;  z : m ∈ range (M s)
    --> ⊢ ∑ t ∈ range (cn s v m), cf s (co s v m + t) * (gg s m x * gg s (pn s (cp s v m + t)) y) = ∑ x_1 ∈ range (M s), ∑ y_1 ∈ range (M s), ∑ i ∈ range (cn s v m), L s m x_1 * (cf s (co s v m + i) * L s (pn s (cp s v m + i)) y_1) * (o x_1 x * o y_1 y)
    rw [sum_comm_cycle];refine sum_congr rfl fun t w=>?_
    --> t : ℕ;  w : t ∈ range (cn s v m)
    --> ⊢ … = ∑ x_1 ∈ range (M s), ∑ y_1 ∈ range (M s), L s m x_1 * (cf s (co s v m + t) * L s (pn s (cp s v m + t)) y_1) * (o x_1 x * o y_1 y)
    rw [mem_range] at z w
    --> z : m < M s;  w : t < cn s v m
    rw [g m z,g _ (h.a.2.2.2.2 v V m z t w).2.1,sum_mul_sum];simp only [mul_sum]
    --> ⊢ ∑ x_1 ∈ range (M s), ∑ i ∈ range (M s), cf s (co s v m + t) * (L s m x_1 * o x_1 x * (L s (pn s (cp s v m + t)) i * o i y)) = …
    exact sum_congr rfl fun _ _=>sum_congr rfl fun _ _=>by ring
  have e1 (x y) (u) (U:u∈range (nr s)):N u*∑ a∈range (M s),∑ b∈range (M s),X s u a b*(o a x*o b y)=∑ v∈range (nr s),N u*(W s u v*ch s v x y) := by
    have this (a b:ℝ):(if a=0 then 0 else a*b)=a*b := by split_ifs with z;rw [z,zero_mul];rfl
    rw [←mul_sum];refine congrArg _ ?_
    --> ⊢ ∑ a ∈ range (M s), ∑ b ∈ range (M s), X s u a b * (o a x * o b y) = ∑ i ∈ range (nr s), W s u i * ch s i x y
    simp only [X,if_pos (mem_range.1 U),this,sum_mul];rw [sum_comm_cycle]
    --> ⊢ ∑ z ∈ range (nr s), ∑ x_1 ∈ range (M s), ∑ y_1 ∈ range (M s), W s u z * (X2 s z x_1 y_1 + cs s z * X2 s z y_1 x_1) * (o x_1 x * o y_1 y) = …
    refine sum_congr rfl fun v V=>?_
    --> v : ℕ;  V : v ∈ range (nr s)
    --> ⊢ ∑ x_1 ∈ range (M s), ∑ y_1 ∈ range (M s), W s u v * (X2 s v x_1 y_1 + cs s v * X2 s v y_1 x_1) * (o x_1 x * o y_1 y) = W s u v * ch s v x y
    rw [mem_range] at V
    --> V : v < nr s
    rw [ch,e0 v V x y,(e0 v V y x).trans sum_comm];simp only [mul_sum,←sum_add_distrib]
    --> ⊢ … = ∑ x_1 ∈ range (M s), ∑ i ∈ range (M s), W s u v * (X2 s v x_1 i * (o x_1 x * o i y) + cs s v * (X2 s v i x_1 * (o i y * o x_1 x)))
    exact sum_congr rfl fun _ _=>sum_congr rfl fun _ _=>by ring
  have:=HI.sr (n:=nr s) fun i _=>HI.sr (n:=nr s) fun j _=>(HI.sr fun u U=>HI.sr fun v V=>(kk u U v V).cm (W s i u*W s j v)).cm (N i*N j)
  --> this : HI (fun x => ∑ i ∈ range (nr s), ∑ i_1 ∈ range (nr s), N i * N i_1 * ∑ i_2 ∈ range (nr s), ∑ i_3 ∈ range (nr s), W s i i_2 * W s i_1 i_3 * (RR ‖x.1 - x.2‖ * ch s i_3 x.1 x.2 * ch s i_2 x.1 x.2)) (∑ i ∈ range (nr s), ∑ i_1 ∈ range (nr s), N i * N i_1 * ∑ i_2 ∈ range (nr s), ∑ i_3 ∈ range (nr s), W s i i_2 * W s i_1 i_3 * K s i_2 i_3)
  refine ⟨_,?_,this.cg (fun x=>?_) rfl⟩
  --> ⊢ ∑ i ∈ range (nr s), ∑ i_1 ∈ range (nr s), N i * N i_1 * ∑ i_2 ∈ range (nr s), ∑ i_3 ∈ range (nr s), W s i i_2 * W s i_1 i_3 * K s i_2 i_3 ≤ ∑ u ∈ range (nr s), N u ^ 2
  · have:=k.1 N
    simp only [mul_sub,sub_mul,sum_sub_distrib,sub_nonneg] at this
    --> this : ∑ x ∈ range (nr s), ∑ x_1 ∈ range (nr s), (N x * ∑ u ∈ range (nr s), ∑ v ∈ range (nr s), W s x u * W s x_1 v * K s u v) * N x_1 ≤ ∑ x ∈ range (nr s), ∑ x_1 ∈ range (nr s), N x * kd x x_1 * N x_1
    refine (le_of_eq ?_).trans (this.trans (le_of_eq ?_))
    --> ⊢ … = ∑ x ∈ range (nr s), ∑ x_1 ∈ range (nr s), (N x * ∑ u ∈ range (nr s), ∑ v ∈ range (nr s), W s x u * W s x_1 v * K s u v) * N x_1
    · exact sum_congr rfl fun _ _=>sum_congr rfl fun _ _=>by ring
    --> ⊢ ∑ x ∈ range (nr s), ∑ x_1 ∈ range (nr s), N x * kd x x_1 * N x_1 = ∑ u ∈ range (nr s), N u ^ 2
    · exact sum_congr rfl fun i z=>by simp [kd,mem_range.1 z,sq]
  --> x : Space × Space
  --> ⊢ ∑ i ∈ range (nr s), ∑ i_1 ∈ range (nr s), N i * N i_1 * ∑ i_2 ∈ range (nr s), ∑ i_3 ∈ range (nr s), W s i i_2 * W s i_1 i_3 * (RR ‖x.1 - x.2‖ * ch s i_3 x.1 x.2 * ch s i_2 x.1 x.2) = …
  · rw [sum_congr rfl (e1 _ _),sq,sum_mul_sum];simp only [sum_mul_sum];simp only [mul_sum]
    --> ⊢ ∑ x_1 ∈ range (nr s), ∑ x_2 ∈ range (nr s), ∑ x_3 ∈ range (nr s), ∑ i ∈ range (nr s), N x_1 * N x_2 * (W s x_1 x_3 * W s x_2 i * (RR ‖x.1 - x.2‖ * ch s i x.1 x.2 * ch s x_3 x.1 x.2)) = ∑ x_1 ∈ range (nr s), ∑ x_2 ∈ range (nr s), ∑ x_3 ∈ range (nr s), ∑ i ∈ range (nr s), RR ‖x.1 - x.2‖ * (N x_1 * (W s x_1 x_3 * ch s x_3 x.1 x.2) * (N x_2 * (W s x_2 i * ch s i x.1 x.2)))
    iterate 4 refine sum_congr rfl fun _ _=>?_
    --> x✝⁶ : x✝⁷ ∈ range (nr s);  x✝⁴ : x✝⁵ ∈ range (nr s);  x✝² : x✝³ ∈ range (nr s)
    --> x✝ : x✝¹ ∈ range (nr s)
    --> ⊢ N x✝⁷ * N x✝⁵ * (W s x✝⁷ x✝³ * W s x✝⁵ x✝¹ * (RR ‖x.1 - x.2‖ * ch s x✝¹ x.1 x.2 * ch s x✝³ x.1 x.2)) = RR ‖x.1 - x.2‖ * (N x✝⁷ * (W s x✝⁷ x✝³ * ch s x✝³ x.1 x.2) * (N x✝⁵ * (W s x✝⁵ x✝¹ * ch s x✝¹ x.1 x.2)))
    ring
end Tw

end
noncomputable section
set_option maxHeartbeats 1000000
open MeasureTheory Numerics Finset Real

namespace Tw
open Lo
def rf (t:ℝ) (x:Space):Space:=!₂[cos t*x 0+sin t*x 1,sin t*x 0-cos t*x 1,x 2]
lemma rfn (t x):rf t x 0^2+rf t x 1^2=x 0^2+x 1^2:=by simp [rf];/-> ⊢ (cos t * x.ofLp 0 + sin t * x.ofLp 1) ^ 2 + (sin t * x.ofLp 0 - cos t * x.ofLp 1) ^ 2 = x.ofLp 0 ^ 2 + x.ofLp 1 ^ 2 -/ linear_combination (x 0^2+x 1^2)*sin_sq_add_cos_sq t
lemma mrf (t):MeasurePreserving (rf t) := by
  let l:Space→ₗᵢ[ℝ]Space:=⟨⟨⟨rf t,fun x y=>by ext i;fin_cases i <;> simp [rf] <;> ring⟩,fun c x=>by ext i;fin_cases i <;> simp [rf] <;> ring⟩,fun x=>by
    --> x : Space  ⊢ ‖{ toFun := rf t, map_add' := ⋯, map_smul' := ⋯ } x‖ = ‖x‖
    change ‖rf t x‖=_
    --> ⊢ ‖rf t x‖ = ‖x‖
    rw [←sq_eq_sq₀ (norm_nonneg _) (norm_nonneg _),ns3,ns3,rfn];/-> ⊢ x.ofLp 0 ^ 2 + x.ofLp 1 ^ 2 + (rf t x).ofLp 2 ^ 2 = x.ofLp 0 ^ 2 + x.ofLp 1 ^ 2 + x.ofLp 2 ^ 2 -/ rfl⟩
  exact (l.toLinearIsometryEquiv rfl).measurePreserving
lemma rfx (z:Space):∃ t,rf t z=z := by
  obtain ⟨r,t,a,b⟩:∃ r t,r*cos t=z 0∧r*sin t=z 1:=⟨_,_,Complex.norm_mul_cos_arg ⟨z 0,z 1⟩,Complex.norm_mul_sin_arg ⟨z 0,z 1⟩⟩
  have c:=cos_sub (t+t) t;have d:=sin_sub (t+t) t
  --> c : cos (t + t - t) = cos (t + t) * cos t + sin (t + t) * sin t
  --> d : sin (t + t - t) = sin (t + t) * cos t - cos (t + t) * sin t
  rw [add_sub_cancel_right] at c d
  --> c : cos t = cos (t + t) * cos t + sin (t + t) * sin t
  --> d : sin t = sin (t + t) * cos t - cos (t + t) * sin t
  use t+t;ext i;fin_cases i <;> simp [rf,←a,←b]
  --> ⊢ cos (t + t) * (r * cos t) + sin (t + t) * (r * sin t) = r * cos t
  · linear_combination -r*c
  --> ⊢ sin (t + t) * (r * cos t) - cos (t + t) * (r * sin t) = r * sin t
  · linear_combination -r*d
lemma rfs {s ψ} (h:(Sys s).IsState ψ) (t) (x:X3):ψ (rf t∘x)=(-1)^s*ψ x := by
  obtain ⟨c,k,⟨-,-,a,m⟩,-⟩:=h
  --> c : ContDiff ℝ (↑⊤) ψ;  k : HasCompactSupport ψ;  a : HasAxialMomentum 0 ψ
  --> m : HasSign (fun r => !₂[r.ofLp 0, -r.ofLp 1, r.ofLp 2]) ((-1) ^ s) ψ
  obtain ⟨B,b⟩:=c.continuous.bounded_above_of_compact_support k
  --> B : ℝ;  b : ∀ (x : Fin 3 → Space), ‖ψ x‖ ≤ B
  have ad (a b) (x:X3):rotateAboutZ a∘rotateAboutZ b∘x=rotateAboutZ (b+a)∘x := by
    ext j i;/-> j i : Fin 3  ⊢ ((rotateAboutZ a ∘ rotateAboutZ b ∘ x) j).ofLp i = ((rotateAboutZ (b + a) ∘ x) j).ofLp i -/ fin_cases i <;> simp [rotateAboutZ,cos_add,sin_add] <;> ring
  have r (x:X3):ψ (rotateAboutZ t∘x)=ψ x := by
    have z:rotateAboutZ 0∘x=x:=by ext j i;/-> j i : Fin 3  ⊢ ((rotateAboutZ 0 ∘ x) j).ofLp i = (x j).ofLp i -/ fin_cases i <;> simp [rotateAboutZ]
    obtain ⟨d,e⟩:∃ d,d=ψ (rotateAboutZ t∘x)-ψ x:=⟨_,rfl⟩
    have q (n:ℕ):∃ u,ψ (rotateAboutZ u∘x)=ψ x+n*d∧ψ (rotateAboutZ (u+t)∘x)=ψ x+n*d+d := by
      induction n with
      --> ⊢ ∃ u, ψ (rotateAboutZ u ∘ x) = ψ x + ↑0 * d ∧ ψ (rotateAboutZ (u + t) ∘ x) = ψ x + ↑0 * d + d
      | zero=>use 0;/-> ⊢ ψ (rotateAboutZ 0 ∘ x) = ψ x + ↑0 * d ∧ ψ (rotateAboutZ (0 + t) ∘ x) = ψ x + ↑0 * d + d -/ simp [z,e]
      | succ n i=>
        --> i : ∃ u, ψ (rotateAboutZ u ∘ x) = ψ x + ↑n * d ∧ ψ (rotateAboutZ (u + t) ∘ x) = ψ x + ↑n * d + d
        --> ⊢ ∃ u, ψ (rotateAboutZ u ∘ x) = ψ x + ↑(n + 1) * d ∧ ψ (rotateAboutZ (u + t) ∘ x) = ψ x + ↑(n + 1) * d + d
        obtain ⟨u,i,j⟩:=i
        --> u : ℝ;  i : ψ (rotateAboutZ u ∘ x) = ψ x + ↑n * d
        --> j : ψ (rotateAboutZ (u + t) ∘ x) = ψ x + ↑n * d + d
        have:=a t (rotateAboutZ (u+t)∘x)
        --> this : ψ (rotateAboutZ t ∘ rotateAboutZ (u + t) ∘ x) + ψ (rotateAboutZ (-t) ∘ rotateAboutZ (u + t) ∘ x) = 2 * cos (↑0 * t) * ψ (rotateAboutZ (u + t) ∘ x)
        simp [ad] at this
        --> this : ψ (rotateAboutZ (u + t + t) ∘ x) + ψ (rotateAboutZ u ∘ x) = 2 * ψ (rotateAboutZ (u + t) ∘ x)
        use u+t;push_cast;/-> ⊢ ψ (rotateAboutZ (u + t) ∘ x) = ψ x + (↑n + 1) * d ∧ ψ (rotateAboutZ (u + t + t) ∘ x) = ψ x + (↑n + 1) * d + d -/ constructor <;> linarith
    by_contra w
    --> w : ¬ψ (rotateAboutZ t ∘ x) = ψ x  ⊢ False
    have d0:0<abs d:=abs_pos.2 (e▸sub_ne_zero.2 w)
    obtain ⟨n,l⟩:=exists_nat_gt (2*B/|d|)
    --> n : ℕ;  l : 2 * B / |d| < ↑n
    obtain ⟨u,i,-⟩:=q n
    --> u : ℝ;  i : ψ (rotateAboutZ u ∘ x) = ψ x + ↑n * d
    have:=(norm_sub_le _ _).trans (add_le_add (b (rotateAboutZ u∘x)) (b x))
    --> this : ‖ψ (rotateAboutZ u ∘ x) - ψ x‖ ≤ B + B
    rw [div_lt_iff₀ d0] at l;simp [i] at this;/-> l : 2 * B < ↑n * |d|;  this : ↑n * |d| ≤ B + B -/ linarith
  rw [←m x,←r ((fun r:Space=>!₂[r 0,-r 1,r 2])∘x)];congr 1
  --> ⊢ rf t ∘ x = rotateAboutZ t ∘ (fun r => !₂[r.ofLp 0, -r.ofLp 1, r.ofLp 2]) ∘ x
  ext j i;/-> j i : Fin 3  ⊢ ((rf t ∘ x) j).ofLp i = ((rotateAboutZ t ∘ (fun r => !₂[r.ofLp 0, -r.ofLp 1, r.ofLp 2]) ∘ x) j).ofLp i -/ fin_cases i <;> simp [rotateAboutZ,rf,sub_eq_add_neg]
lemma mpm (σ:Fin 3→Fin 3) (h:σ.Bijective:=by decide):MeasurePreserving fun x:X3=>x∘σ:=
  (volume_measurePreserving_piCongrLeft (fun _:Fin 3=>Space) (Equiv.ofBijective σ h)).symm
lemma msl:MeasurePreserving fun p:(Space×Space)×Space=>(![p.2,p.1.1,p.1.2]:X3) := by
  have:=((volume_preserving_piFinSuccAbove (fun _:Fin 3=>Space) 0).symm.comp ((MeasurePreserving.id volume).prod (volume_preserving_finTwoArrow Space).symm)).comp (Measure.measurePreserving_swap (μ:=(volume:Measure (Space×Space))) (ν:=(volume:Measure Space)))
  --> this : MeasurePreserving ((⇑(MeasurableEquiv.piFinSuccAbove (fun x => Space) 0).symm ∘ Prod.map id ⇑MeasurableEquiv.finTwoArrow.symm) ∘ Prod.swap) (volume.prod volume) volume
  refine (congrArg (fun f=>MeasurePreserving f volume volume) ?_).mp this
  --> ⊢ (⇑(MeasurableEquiv.piFinSuccAbove (fun x => Space) 0).symm ∘ Prod.map id ⇑MeasurableEquiv.finTwoArrow.symm) ∘ Prod.swap = fun p => ![p.2, p.1.1, p.1.2]
  funext p i;/-> p : (Space × Space) × Space;  i : Fin (2 + 1)  ⊢ (… ∘ Prod.swap) p i = ![p.2, p.1.1, p.1.2] i -/ fin_cases i <;> rfl
lemma HI.sl {F:X3→ℝ} {v} (h:HI F v):HI (fun p:Space×Space=>∫ x,F ![x,p.1,p.2]) v:=
  have k:=h.comp msl
  ⟨k.1.integral_prod_left,(integral_prod _ k.1).symm.trans k.2⟩
abbrev Ob (R:ℝ):Type:=Metric.closedBall (0:Space) R
variable {R:ℝ} {s:ℕ}
instance:MeasureSpace (Ob R):=Measure.Subtype.measureSpace
instance:IsFiniteMeasure (volume:Measure (Ob R)):=⟨by rw [Measure.Subtype.volume_univ measurableSet_closedBall.nullMeasurableSet];exact measure_closedBall_lt_top⟩
lemma io (f:Space→ℝ):∫ x:Ob R,f x=∫ x in Metric.closedBall 0 R,f x:=integral_subtype measurableSet_closedBall f
lemma io1 (f:Space→ℝ) (h:∀ x,R<‖x‖→f x=0):∫ x:Ob R,f x=∫ x,f x:=(io f).trans (setIntegral_eq_integral_of_forall_compl_eq_zero fun x z=>h x (by simpa using z))
lemma ioo (f:Space×Space→ℝ) (h:Integrable f):∫ x:Ob R,∫ y:Ob R,f (x,y)=∫ x in Metric.closedBall 0 R×ˢMetric.closedBall 0 R,f x := by
  refine Eq.trans ?_ (setIntegral_prod f h.integrableOn).symm
  --> ⊢ ∫ (x : Ob R) (y : Ob R), f (↑x, ↑y) = ∫ (x : Space) (y : Space) in Metric.closedBall 0 R, f (x, y)
  rw [←io];/-> ⊢ ∫ (x : Ob R) (y : Ob R), f (↑x, ↑y) = ∫ (x : Ob R), ∫ (y : Space) in Metric.closedBall 0 R, f (↑x, y) -/ exact icg fun x=>io fun y=>f (x,y)
lemma io2 (f:Space×Space→ℝ) (c:Continuous f) (h:∀ x y,R<‖x‖∨R<‖y‖→f (x,y)=0):HI f (∫ x:Ob R,∫ y:Ob R,f (x,y)) := by
  have z (x:Space×Space) (z:x∉Metric.closedBall 0 R×ˢMetric.closedBall 0 R):f x=0:=h _ _ (by simpa only [Set.mem_prod,mem_closedBall_zero_iff,not_and_or,not_le] using z)
  have i:Integrable f:=c.integrable_of_hasCompactSupport (.intro ((isCompact_closedBall _ _).prod (isCompact_closedBall _ _)) z)
  exact ⟨i,by rw [ioo f i,setIntegral_eq_integral_of_forall_compl_eq_zero z]⟩
lemma cio {f:Space×Space→Ob R→ℝ} (c:Continuous fun p:_×_=>f p.1 p.2):Continuous fun p=>∫ x,f p x:=by
  simpa using continuous_parametric_integral_of_continuous (μ:=volume) (f:=f) c isCompact_univ
def Va (R:ℝ) (F:X3→ℝ):Prop:=∀ x i,R<‖x i‖→F x=0
lemma Va.cs {F} (h:Va R F):HasCompactSupport F:=.intro (isCompact_univ_pi fun _=>isCompact_closedBall (0:Space) R) fun x z=>by
  --> ⊢ F x = 0
  obtain ⟨i,z⟩:∃ i,R<‖x i‖:=by simpa using z
  exact h x i z
lemma v3 (x:X3):![x 0,x 1,x 2]=x:=by funext i;fin_cases i <;> rfl
lemma io3 (F:X3→ℝ) (c:Continuous F) (h:Va R F):HI F (∫ x:Ob R,∫ y:Ob R,∫ z:Ob R,F ![x,y,z]) := by
  have i:HI F _:=⟨c.integrable_of_hasCompactSupport h.cs,rfl⟩
  --> i : HI F (∫ (x : X3), F x)
  have j:=io2 (R:=R) (fun p=>∫ z:Ob R,F ![p.1,p.2,z]) (cio (by fun_prop)) fun x y o=>by
    --> x y : Space;  o : R < ‖x‖ ∨ R < ‖y‖  ⊢ ∫ (z : Ob R), F ![(x, y).1, (x, y).2, ↑z] = 0
    have this (z):F ![x,y,z]=0:=o.elim (h ![x,y,z] 0) (h ![x,y,z] 1)
    simp [this]
  --> j : HI (fun p => ∫ (z : Ob R), F ![p.1, p.2, ↑z]) (∫ (x : Ob R) (y : Ob R) (z : Ob R), F ![(↑x, ↑y).1, (↑x, ↑y).2, ↑z])
  refine ⟨i.1,(i.comp (mpm ![1,2,0])).sl.2.symm.trans ((icg fun p=>?_).trans j.2)⟩
  --> p : Space × Space  ⊢ ∫ (x : Space), F (![x, p.1, p.2] ∘ ![1, 2, 0]) = ∫ (z : Ob R), F ![p.1, p.2, ↑z]
  rw [io1 (fun z=>F ![p.1,p.2,z]) fun z=>h ![p.1,p.2,z] 2]
  --> ⊢ ∫ (x : Space), F (![x, p.1, p.2] ∘ ![1, 2, 0]) = ∫ (x : Space), F ![p.1, p.2, x]
  exact icg fun z=>congrArg F (v3 _).symm
section
variable {o:ℕ→Space→ℝ} (g:∀ m<M s,∀ x,gg s m x=∑ a∈range (M s),L s m a*o a x)
include g
lemma axi (h:okax s) (j t x):∑ a∈range (M s),AX s j a*o a (rf t x)=∑ a∈range (M s),AX s j a*o a x := by
  have this (x):∑ a∈range (M s),AX s j a*o a x=∑ t∈range (an s),ac s j t*((x 0^2+x 1^2)^ah s t*(exp (-ea (Numerics.ae s t)*(x 0^2+x 1^2))*g1 (ea (Numerics.ae s t)) (eb (Numerics.ae s t)) (ak s t) (x 2))) := by
    simp only [AX,add_pow,mul_sum,sum_mul];rw [sum_comm];refine sum_congr rfl fun t T=>?_
    --> t : ℕ;  T : t ∈ range (an s)
    --> ⊢ ∑ x_1 ∈ range (M s), ∑ i ∈ range (ah s t + 1), ac s j t * (↑((ah s t).choose i) * L s (am s t i) x_1) * o x_1 x = ∑ i ∈ range (ah s t + 1), ac s j t * ((x.ofLp 0 ^ 2) ^ i * (x.ofLp 1 ^ 2) ^ (ah s t - i) * ↑((ah s t).choose i) * …)
    rw [sum_comm];refine sum_congr rfl fun r z=>?_
    --> r : ℕ;  z : r ∈ range (ah s t + 1)
    --> ⊢ ∑ x_1 ∈ range (M s), ac s j t * (↑((ah s t).choose r) * L s (am s t r) x_1) * o x_1 x = ac s j t * ((x.ofLp 0 ^ 2) ^ r * (x.ofLp 1 ^ 2) ^ (ah s t - r) * ↑((ah s t).choose r) * …)
    obtain ⟨a,b,c,d,e⟩:=h.2.2 t (mem_range.1 T) r (mem_range.1 z)
    --> a : am s t r < M s;  b : pe s (am s t r) = Numerics.ae s t;  c : px s (am s t r) = 2 * r
    --> d : py s (am s t r) = 2 * (ah s t - r);  e : pz s (am s t r) = ak s t
    simp only [mul_assoc,←mul_sum];rw [←g _ a]
    --> ⊢ ac s j t * (↑((ah s t).choose r) * gg s (am s t r) x) = ac s j t * ((x.ofLp 0 ^ 2) ^ r * ((x.ofLp 1 ^ 2) ^ (ah s t - r) * (↑((ah s t).choose r) * …)))
    simp only [gg,pr,b,c,d,e,g1,pow_mul,mul_add,exp_add,sub_zero];ring
  rw [this,this,rfn];rfl
lemma osy (h:oksym s) (inj:∀ x y:ℕ→ℝ,(∀ m<M s,∑ a∈range (M s),L s m a*x a=∑ a∈range (M s),L s m a*y a)→∀ a<M s,x a=y a) (a) (A:a<M s) (x):o a (rf π x)=(-1)^ox s a*o a x∧o a (rf 0 x)=(-1)^oy s a*o a x∧o a (rf (π/2) x)=sg s a*o (os s a) x := by
  have n (a k x):g1 a 0 k (-x)=(-1)^(k%2)*g1 a 0 k x:=by rw [←neg_one_pow_eq_pow_mod_two];simp only [g1,sub_zero,neg_sq];rw [neg_pow];/-> ⊢ (-1) ^ k * x ^ k * rexp (-a * x ^ 2) = (-1) ^ k * (x ^ k * rexp (-a * x ^ 2)) -/ ring
  refine ⟨inj (o · _) (fun a=>(-1)^ox s a*o a x) ?_ a A,inj (o · _) (fun a=>(-1)^oy s a*o a x) ?_ a A,inj (o · _) (fun a=>sg s a*o (os s a) x) ?_ a A⟩ <;> intro m z <;> rw [←g m z]
  --> m : ℕ;  z : m < M s  ⊢ gg s m (rf π x) = ∑ a ∈ range (M s), L s m a * ((-1) ^ ox s a * o a x)
  · rw [show gg s m (rf π x)=(-1)^(px s m%2)*gg s m x by simp [gg,pr,rf,n];ring,g m z,mul_sum]
    --> ⊢ ∑ i ∈ range (M s), (-1) ^ (px s m % 2) * (L s m i * o i x) = …
    refine sum_congr rfl fun a A=>?_
    --> A✝ : a✝ < M s;  A : a ∈ range (M s)
    --> ⊢ (-1) ^ (px s m % 2) * (L s m a * o a x) = L s m a * ((-1) ^ ox s a * o a x)
    rcases (h.2 m z a (mem_range.1 A)).2 with e|⟨e,-⟩ <;> rw [e] <;> ring
  --> m : ℕ;  z : m < M s  ⊢ gg s m (rf 0 x) = ∑ a ∈ range (M s), L s m a * ((-1) ^ oy s a * o a x)
  · rw [show gg s m (rf 0 x)=(-1)^(py s m%2)*gg s m x by simp [gg,pr,rf,n];ring,g m z,mul_sum]
    --> ⊢ ∑ i ∈ range (M s), (-1) ^ (py s m % 2) * (L s m i * o i x) = …
    refine sum_congr rfl fun a A=>?_
    --> A✝ : a✝ < M s;  A : a ∈ range (M s)
    --> ⊢ (-1) ^ (py s m % 2) * (L s m a * o a x) = L s m a * ((-1) ^ oy s a * o a x)
    rcases (h.2 m z a (mem_range.1 A)).2 with e|⟨-,e⟩ <;> rw [e] <;> ring
  --> m : ℕ;  z : m < M s  ⊢ gg s m (rf (π / 2) x) = ∑ a ∈ range (M s), L s m a * (sg s a * o (os s a) x)
  obtain ⟨a,b,c,d,e,-⟩:=h.1 m z
  --> A : a✝ < M s;  a : gs s m < M s;  b : pe s (gs s m) = pe s m;  c : px s (gs s m) = py s m
  --> d : py s (gs s m) = px s m;  e : pz s (gs s m) = pz s m
  rw [show gg s m (rf (π/2) x)=gg s (gs s m) x by simp [gg,pr,rf,b,c,d,e,mul_comm],g _ a]
  --> ⊢ ∑ a ∈ range (M s), L s (gs s m) a * o a x = ∑ a ∈ range (M s), L s m a * (sg s a * o (os s a) x)
  have p (a) (A:a∈range (M s)):=(h.1 a (mem_range.1 A)).2.2.2.2.2
  --> p : ∀ a ∈ range (M s), os s a < M s ∧ os s (os s a) = a
  symm;refine sum_nbij' (os s) (os s) (fun a A=>mem_range.2 (p a A).1) (fun a A=>mem_range.2 (p a A).1) (fun a A=>(p a A).2) (fun a A=>(p a A).2) fun a A=>?_
  --> A✝ : a✝¹ < M s;  a : ℕ;  A : a ∈ range (M s)
  --> ⊢ L s m a * (sg s a * o (os s a) x) = L s (gs s m) (os s a) * o (os s a) x
  rw [(h.2 m z a (mem_range.1 A)).1,mul_assoc]
end
lemma tsy {F:X3→ℝ} (h:∀ t x,F (rf t∘x)=(-1)^s*F x) (t) {f g k f' g' k':Space→ℝ} {a b c:ℝ} (A:∀ x,f (rf t x)=a*f' x) (B:∀ x,g (rf t x)=b*g' x) (C:∀ x,k (rf t x)=c*k' x) {v w} (V:HI (fun x:X3=>f (x 0)*g (x 1)*k (x 2)*F x) v) (W:HI (fun x:X3=>f' (x 0)*g' (x 1)*k' (x 2)*F x) w):v=(-1)^s*a*b*c*w := by
  rw [←(V.comp (volume_preserving_pi fun _=>mrf t)).2,←(W.cm _).2]
  --> ⊢ (∫ (x : Fin 3 → Space), f ((fun i => rf t (x i)) 0) * g ((fun i => rf t (x i)) 1) * k ((fun i => rf t (x i)) 2) * F fun i => rf t (x i)) = ∫ (x : X3), (-1) ^ s * a * b * c * (f' (x 0) * g' (x 1) * k' (x 2) * F x)
  refine icg fun x=>?_
  --> x : Fin 3 → Space  ⊢ (… * F fun i => rf t (x i)) = …
  have:F (fun i=>rf t (x i))=_:=h t x
  --> this : (F fun i => rf t (x i)) = (-1) ^ s * F x
  simp only [A,B,C,this];/-> ⊢ a * f' (x 0) * (b * g' (x 1)) * (c * k' (x 2)) * ((-1) ^ s * F x) = … -/ ring
lemma ane:∀ᵐ x:X3,0<‖x 1-x 2‖ := by
  let l:X3→ₗ[ℝ]Space:=LinearMap.proj (φ:=fun _:Fin 3=>Space) 1-LinearMap.proj (R:=ℝ) (φ:=fun _:Fin 3=>Space) 2
  have:l.ker≠⊤ := fun z=>by
    --> z : l.ker = ⊤  ⊢ False
    have:![0,ez 1,0]∈l.ker:=z▸Submodule.mem_top
    simp [l,ez] at this
  filter_upwards [measure_eq_zero_iff_ae_notMem.1 (Measure.addHaar_submodule volume _ this)] with x hx
  --> x : X3;  hx : x ∉ ↑l.ker
  exact norm_pos_iff.2 hx
end Tw

end
noncomputable section
set_option maxHeartbeats 1000000
open MeasureTheory Numerics Finset Real

namespace Tw
open Lo Th
variable [OK] {R:ℝ} {s:ℕ} {o:ℕ→GS} {F:X3→ℝ}
@[fun_prop] lemma gsc (f:GS):Continuous f.1:=(gs' f).1
def oo (R:ℝ) (o:ℕ→GS) (a:ℕ):C(Ob R,ℝ):=⟨fun x=>(o a).1 x,(gsc _).comp continuous_subtype_val⟩
def ov (o:ℕ→GS) (a:ℕ) (x:Space):ℝ:=(o a).1 x
@[fun_prop] lemma ovc (a):Continuous (ov o a):=gsc _
lemma ooe (a x):oo R o a x=ov o a x:=rfl
lemma ole (h:Orb s o):Le (oo R o) (range (M s)):=fun x=>by
  --> ⊢ ∫ (r : Ob R), (∑ a ∈ range (M s), (oo R o a) r * x a) ^ 2 ≤ ∑ a ∈ range (M s), x a ^ 2
  refine le_trans ?_ (h.le x)
  --> ⊢ … ≤ ∫ (r : Space), (∑ a ∈ range (M s), x a * ↑(o a) r) ^ 2
  refine ((icg fun r=>by simp only [ooe,ov,mul_comm]).trans (io (R:=R) fun r=>(∑ a∈range (M s),x a*(o a).1 r)^2)).trans_le ?_
  --> ⊢ ∫ (x_1 : Space) in Metric.closedBall 0 R, (∑ a ∈ range (M s), x a * ↑(o a) x_1) ^ 2 ≤ …
  exact setIntegral_le_integral (GD.sum _ fun a _=>(gs' _).cm _).sq.int (.of_forall fun _=>sq_nonneg _)
def hh (s:ℕ) (f:ℝ) (d:Fin 3→ℝ) (x:Space):ℝ:=1/2*(∑ k,d k*d k)+(-7)*(f*f/‖x-0‖)+(-1)*(f*f/‖x-ez 1.4‖)+(3.611+delta s)*(f*f)
structure Ni (R:ℝ) (F:X3→ℝ):Prop where
  c:Continuous F
  v:Va R F
lemma Ni.gd (h:Ni R F):GD F:=Up.gdc h.c h.v.cs
lemma Ni.p (h:Ni R F) (σ:Fin 3→Fin 3) (b:σ.Bijective):Ni R fun x=>F (x∘σ):=⟨h.c.comp (continuous_pi fun _=>continuous_apply _),fun x i z=>by obtain ⟨j,rfl⟩:=b.2 i;/-> j : Fin 3;  z : R < ‖x (σ j)‖  ⊢ F (x ∘ σ) = 0 -/ exact h.v _ j z⟩
lemma Ni.sl (h:Ni R F) (y z):GD fun x=>F ![x,y,z]:=Up.gdc (h.c.comp (by fun_prop)) (.intro (isCompact_closedBall 0 R) fun x z=>h.v _ 0 (by simpa using z))
lemma ihh {D:Fin 3→X3→ℝ} (f:Ni R F) (d:∀ k,Ni R (D k)) (s i):HI (fun x=>hh s (F x) (D · x) (x i)) (∫ x,hh s (F x) (D · x) (x i)):=
  have g:=f.gd.mul f.gd
  ⟨((((GD.sum univ fun k _=>(d k).gd.mul (d k).gd).cm _).int.fun_add ((g.d1 i _).const_mul _)).fun_add ((g.d1 i _).const_mul _)).fun_add (g.cm _).int,rfl⟩
lemma one (h:Orb s o) {D:Fin 3→X3→ℝ} (f:Ni R F) (d:∀ k,Ni R (D k)) (i) (l:∀ k,LD (Pi.single i (ek k)) F (D k)) (σ:Fin 3→Fin 3) (b:σ.Bijective) (e:σ i=0) (u:C(Ob R×Ob R×Ob R,ℝ)) (U:∀ x y z,u (x,y,z)=F (![x.1,y.1,z.1]∘σ)):∑ a∈range (M s),dd s a*AA (oo R o) u a≤∫ x,hh s (F x) (D · x) (x i) := by
  have f':=f.p σ b
  --> f' : Ni R fun x => F (x ∘ σ)
  have A (a):HI (fun p:Space×Space=>(∫ x:Ob R,ov o a x*F (![x.1,p.1,p.2]∘σ))^2) (AA (oo R o) u a) := by
    simp only [AA,U,ooe]
    --> ⊢ HI … (∫ (y : Ob R) (z : Ob R), (∫ (x : Ob R), ov o a ↑x * F (![↑x, ↑y, ↑z] ∘ σ)) ^ 2)
    refine io2 (R:=R) (fun p:Space×Space=>(∫ x:Ob R,ov o a x*F (![x.1,p.1,p.2]∘σ))^2) ((cio (Continuous.mul (by fun_prop) (f'.c.comp (f:=fun p:(Space×Space)×Ob R=>![p.2.1,p.1.1,p.1.2]) (by fun_prop)))).pow 2) fun y z o=>?_
    --> h : Orb s o✝;  y z : Space;  o : R < ‖y‖ ∨ R < ‖z‖
    --> ⊢ (∫ (x : Ob R), ov o✝ a ↑x * F (![↑x, (y, z).1, (y, z).2] ∘ σ)) ^ 2 = 0
    have this (x):F (![x,y,z]∘σ)=0:=o.elim (f'.v ![x,y,z] 1) (f'.v ![x,y,z] 2)
    simp only [this];/-> ⊢ (∫ (x : Ob R), ov o✝ a ↑x * 0) ^ 2 = 0 -/ simp
  refine (HI.sr fun a _=>(A a).cm _).le ((ihh f d s i).comp (mpm σ b)).sl (.of_forall fun ⟨y,z⟩=>?_)
  --> x✝ : Space × Space;  y z : Space
  --> ⊢ ∑ i ∈ range (M s), dd s i * (∫ (x : Ob R), ov o i ↑x * F (![↑x, (y, z).1, (y, z).2] ∘ σ)) ^ 2 ≤ ∫ (x : Space), hh s (F (![x, (y, z).1, (y, z).2] ∘ σ)) (fun x_1 => D x_1 (![x, (y, z).1, (y, z).2] ∘ σ)) ((![x, (y, z).1, (y, z).2] ∘ σ) i)
  have ld (k):LD (ek k) (fun x=>F (![x,y,z]∘σ)) fun x=>D k (![x,y,z]∘σ):=fun x=>by
    --> k : Fin 3;  x : Space
    --> ⊢ HasDerivAt (fun t => (fun x => F (![x, y, z] ∘ σ)) (x + t • ek k)) ((fun x => D k (![x, y, z] ∘ σ)) x) 0
    have this (t:ℝ):![x+t•ek k,y,z]∘σ=![x,y,z]∘σ+t•(Pi.single i (ek k):X3) := by
      funext j;by_cases c:j=i
      --> j : Fin 3;  c : j = i  ⊢ (![x + t • ek k, y, z] ∘ σ) j = (![x, y, z] ∘ σ + t • Pi.single i (ek k)) j
      · simp [c,e]
      --> j : Fin 3;  c : ¬j = i  ⊢ (![x + t • ek k, y, z] ∘ σ) j = (![x, y, z] ∘ σ + t • Pi.single i (ek k)) j
      have:σ j≠0:=fun q=>c (b.1 (q.trans e.symm))
      simp [c];generalize σ j=m at this;fin_cases m;exact (this rfl).elim;rfl;/-> this : (fun i => i) ⟨2, ⋯⟩ ≠ 0  ⊢ ![x + t • ek k, y, z] ((fun i => i) ⟨2, ⋯⟩) = ![x, y, z] ((fun i => i) ⟨2, ⋯⟩) -/ rfl
    simp only [this];/-> ⊢ HasDerivAt (fun t => F (![x, y, z] ∘ σ + t • Pi.single i (ek k))) (D k (![x, y, z] ∘ σ)) 0 -/ exact l k _
  let w:WS:=⟨(⟨_,f'.sl y z⟩,fun k=>⟨_,((d k).p σ b).sl y z⟩),ld⟩
  have I (g:GS):HI (fun x=>g.1 x*g.1 x) (ip g g):=⟨((gs' g).mul (gs' g)).int,(ipe _ _).symm⟩
  have C (p):HI (fun x=>(va w).1 x*(va w).1 x/‖x-p‖^1) (Cn w p 1):=⟨int_div (I _).1 ((gs' _).mul (gs' _)).bd p 1 (by omega),rfl⟩
  have:=(((((HI.sum (s:=univ) fun k _=>I (de k w)).cm (1/2)).add ((C 0).cm (-7))).add ((C (ez 1.4)).cm (-1))).add ((I (va w)).cm (3.611+delta s))).2
  --> this : ∫ (x : Space), 1 / 2 * ∑ i, ↑((de i) w) x * ↑((de i) w) x + -7 * (↑(va w) x * ↑(va w) x / ‖x - 0‖ ^ 1) + -1 * (↑(va w) x * ↑(va w) x / ‖x - ez 1.4‖ ^ 1) + (3.611 + delta s) * (↑(va w) x * ↑(va w) x) = 1 / 2 * ∑ i, (ip ((de i) w)) ((de i) w) + -7 * Cn w 0 1 + -1 * Cn w (ez 1.4) 1 + (3.611 + delta s) * (ip (va w)) (va w)
  refine (le_of_eq (sum_congr rfl fun a _=>?_)).trans ((h.h w).trans (le_of_eq (Eq.trans (by unfold h1 Kn;ring) (this.symm.trans (icg fun x=>?_)))))
  --> a : ℕ;  x✝ : a ∈ range (M s)
  --> ⊢ dd s a * (∫ (x : Ob R), ov o a ↑x * F (![↑x, (y, z).1, (y, z).2] ∘ σ)) ^ 2 = dd s a * (ip (o a)) (va w) ^ 2
  · rw [ipe,io1 (fun x=>ov o a x*F (![x,y,z]∘σ)) fun x c=>mul_eq_zero_of_right _ (f'.v ![x,y,z] 0 c)];/-> ⊢ dd s a * (∫ (x : Space), ov o a x * F (![x, y, z] ∘ σ)) ^ 2 = dd s a * (∫ (x : Space), ↑(o a) x * ↑(va w) x) ^ 2 -/ rfl
  --> x : Space
  --> ⊢ 1 / 2 * ∑ i, ↑((de i) w) x * ↑((de i) w) x + -7 * (↑(va w) x * ↑(va w) x / ‖x - 0‖ ^ 1) + -1 * (↑(va w) x * ↑(va w) x / ‖x - ez 1.4‖ ^ 1) + (3.611 + delta s) * (↑(va w) x * ↑(va w) x) = …
  · simp only [pow_one,Function.comp_apply,e];/-> ⊢ … + -7 * (↑(va w) x * ↑(va w) x / ‖x - 0‖) + -1 * (↑(va w) x * ↑(va w) x / ‖x - ez 1.4‖) + … = hh s (F (![x, y, z] ∘ σ)) (fun x_1 => D x_1 (![x, y, z] ∘ σ)) (![x, y, z] 0) -/ rfl
lemma tti (f:Ni R F) (u:C(Ob R×Ob R×Ob R,ℝ)) (U:∀ x y z,u (x,y,z)=F ![x,y,z]) (a b c):HI (fun x:X3=>ov o a (x 0)*ov o b (x 1)*ov o c (x 2)*F x) (tt (oo R o) u a b c) := by
  have fc:=f.c
  --> fc : Continuous F
  have n:Ni R fun x:X3=>ov o a (x 0)*ov o b (x 1)*ov o c (x 2)*F x:=⟨by fun_prop,fun x i z=>mul_eq_zero_of_right _ (f.v x i z)⟩
  have n:=n.p ![2,1,0] (by decide)
  --> n : Ni R fun x => ov o a ((x ∘ ![2, 1, 0]) 0) * ov o b ((x ∘ ![2, 1, 0]) 1) * ov o c ((x ∘ ![2, 1, 0]) 2) * F (x ∘ ![2, 1, 0])
  refine ((io3 _ n.c n.v).comp (mpm ![2,1,0])).cg (fun x=>?_) ?_
  --> x : X3
  --> ⊢ ov o a (((x ∘ ![2, 1, 0]) ∘ ![2, 1, 0]) 0) * ov o b (((x ∘ ![2, 1, 0]) ∘ ![2, 1, 0]) 1) * ov o c (((x ∘ ![2, 1, 0]) ∘ ![2, 1, 0]) 2) * F ((x ∘ ![2, 1, 0]) ∘ ![2, 1, 0]) = …
  · rw [show (x∘![2,1,0])∘![2,1,0]=x by funext i;/-> i : Fin (Nat.succ 0).succ.succ  ⊢ ((x ∘ ![2, 1, 0]) ∘ ![2, 1, 0]) i = x i -/ fin_cases i <;> rfl]
  --> ⊢ ∫ (x : Ob R) (y : Ob R) (z : Ob R), ov o a ((![↑x, ↑y, ↑z] ∘ ![2, 1, 0]) 0) * ov o b ((![↑x, ↑y, ↑z] ∘ ![2, 1, 0]) 1) * ov o c ((![↑x, ↑y, ↑z] ∘ ![2, 1, 0]) 2) * F (![↑x, ↑y, ↑z] ∘ ![2, 1, 0]) = tt (oo R o) u a b c
  simp only [tt,vv,ContinuousMap.coe_mk,←integral_const_mul,U,ooe]
  --> ⊢ … = ∫ (z : Ob R) (a_1 : Ob R) (a_2 : Ob R), ov o c ↑z * (ov o b ↑a_1 * (ov o a ↑a_2 * F ![↑a_2, ↑a_1, ↑z]))
  refine icg fun z=>icg fun y=>icg fun x=>?_
  --> z y x : Ob R
  --> ⊢ ov o a ((![↑z, ↑y, ↑x] ∘ ![2, 1, 0]) 0) * ov o b ((![↑z, ↑y, ↑x] ∘ ![2, 1, 0]) 1) * ov o c ((![↑z, ↑y, ↑x] ∘ ![2, 1, 0]) 2) * F (![↑z, ↑y, ↑x] ∘ ![2, 1, 0]) = ov o c ↑z * (ov o b ↑y * (ov o a ↑x * F ![↑x, ↑y, ↑z]))
  rw [show ![z.1,y.1,x.1]∘![2,1,0]=![x.1,y.1,z.1] from (v3 _).symm];simp only [Matrix.cons_val];/-> ⊢ ov o a ↑x * ov o b ↑y * ov o c ↑z * F ![↑x, ↑y, ↑z] = ov o c ↑z * (ov o b ↑y * (ov o a ↑x * F ![↑x, ↑y, ↑z])) -/ ring
lemma hoo (f:Ob R×Ob R→ℝ) (c:Continuous f):HI f (∫ x,∫ y,f (x,y)):=
  have i:Integrable f:=c.integrable_of_hasCompactSupport (.of_compactSpace _)
  ⟨i,integral_prod _ i⟩
lemma vvi (o) (f:C(Ob R×Ob R×Ob R,ℝ)) (z) (n) (X:ℕ→ℕ→ℝ):HI (fun p:Ob R×Ob R=>(∑ a∈range n,∑ b∈range n,X a b*(ov o a p.1*ov o b p.2))*f (p.1,p.2,z)) (∑ a∈range n,∑ b∈range n,X a b*vv (oo R o) f a b z) := by
  simp only [sum_mul,mul_assoc]
  --> ⊢ HI (fun p => ∑ x ∈ range n, ∑ x_1 ∈ range n, X x x_1 * (ov o x ↑p.1 * (ov o x_1 ↑p.2 * f (p.1, p.2, z)))) …
  refine .sr fun a _=>.sr fun b _=>.cm ?_ _
  --> a : ℕ;  x✝¹ : a < n;  b : ℕ;  x✝ : b < n
  --> ⊢ HI (fun p => ov o a ↑p.1 * (ov o b ↑p.2 * f (p.1, p.2, z))) ((vv (oo R o) f a b) z)
  have i:=(hoo (fun p=>ov o a p.1*(ov o b p.2*f (p.1,p.2,z))) (by fun_prop)).1
  --> i : Integrable (fun p => ov o a ↑p.1 * (ov o b ↑p.2 * f (p.1, p.2, z))) volume
  refine ⟨i,(integral_prod_symm _ i).trans (icg fun y=>?_)⟩
  --> y : Ob R
  --> ⊢ ∫ (x : Ob R), ov o a ↑(x, y).1 * (ov o b ↑(x, y).2 * f ((x, y).1, (x, y).2, z)) = (oo R o b) y * ∫ (x : Ob R), (oo R o a) x * f (x, y, z)
  rw [←integral_const_mul];/-> ⊢ … = ∫ (a_1 : Ob R), (oo R o b) y * ((oo R o a) a_1 * f (a_1, y, z)) -/ exact icg fun x=>mul_left_comm _ _ _
@[fun_prop] lemma rrc:Continuous RR:=by unfold RR;/-> ⊢ Continuous fun r => ∑ u ∈ range rn, rc u * rexp (-ra u * (r * r)) -/ fun_prop
lemma two (h:Orb s o) (H:Hy s) (k:ok2 s) (ax:okax s) (n:Ni R F) (sy:∀ t x,F (rf t∘x)=(-1)^s*F x) (f:C(Ob R×Ob R×Ob R,ℝ)) (U:∀ x y z,f (x,y,z)=F ![z,x,y]) {v} (V:HI (fun x=>F x^2/‖x 1-x 2‖) v):∫ z,∑ m∈range (nx s),(∑ a∈range (M s),∑ b∈range (M s),X s m a b*vv (oo R o) f a b z)^2≤v := by
  have fc:=n.c
  --> fc : Continuous F
  have rp (x:Space):=rrb H.r (norm_nonneg x)
  --> rp : ∀ (x : Space), ‖x‖ ≤ RR ‖x‖ ∧ 0 < RR ‖x‖
  obtain ⟨w,wc,we⟩:∃ w:Space→ℝ,Continuous w∧∀ x,w x=(RR ‖x‖)⁻¹:=⟨_,(rrc.comp continuous_norm).inv₀ fun x=>(rp x).2.ne',fun _=>rfl⟩
  refine le_trans ?_ ((io3 (R:=R) (fun x=>F x^2*w (x 1-x 2)) (by fun_prop) fun x i z=>by simp [n.v x i z]).le V (ane.mono fun x z=>by rw [we];/-> x : X3;  z : 0 < ‖x 1 - x 2‖  ⊢ F x ^ 2 * (RR ‖x 1 - x 2‖)⁻¹ ≤ F x ^ 2 / ‖x 1 - x 2‖ -/ exact div_le_div_of_nonneg_left (sq_nonneg _) z (rp _).1))
  --> ⊢ … ≤ ∫ (x : Ob R) (y : Ob R) (z : Ob R), F ![↑x, ↑y, ↑z] ^ 2 * w (![↑x, ↑y, ↑z] 1 - ![↑x, ↑y, ↑z] 2)
  simp only [←U,Matrix.cons_val]
  --> ⊢ … ≤ ∫ (x : Ob R) (y : Ob R) (z : Ob R), f (y, z, x) ^ 2 * w (↑y - ↑z)
  refine integral_mono (ci (by fun_prop)) (ci (by fun_prop)) fun z=>?_
  --> z : Ob R  ⊢ … ≤ ∫ (y : Ob R) (z_1 : Ob R), f (y, z_1, z) ^ 2 * w (↑y - ↑z_1)
  beta_reduce
  rw [←sum_subset (range_mono ax.2.1)]
  --> ⊢ ∑ x ∈ range (nr s), (∑ a ∈ range (M s), ∑ b ∈ range (M s), X s x a b * (vv (oo R o) f a b) z) ^ 2 ≤ …
  · have I (m):=vvi o f z (M s) (X s m)
    --> I : ∀ (m : ℕ), HI (fun p => (∑ a ∈ range (M s), ∑ b ∈ range (M s), X s m a b * (ov o a ↑p.1 * ov o b ↑p.2)) * f (p.1, p.2, z)) (∑ a ∈ range (M s), ∑ b ∈ range (M s), X s m a b * (vv (oo R o) f a b) z)
    obtain ⟨N,e⟩:∃ N:ℕ→ℝ,∀ m,∑ a∈range (M s),∑ b∈range (M s),X s m a b*vv (oo R o) f a b z=N m:=⟨_,fun _=>rfl⟩
    simp only [e] at I ⊢
    --> I : ∀ (m : ℕ), HI … (N m)
    --> ⊢ ∑ x ∈ range (nr s), N x ^ 2 ≤ ∫ (y : Ob R) (z_1 : Ob R), f (y, z_1, z) ^ 2 * w (↑y - ↑z_1)
    obtain ⟨v,l,J⟩:=hk H k (ov o) h.g N
    --> V : HI (fun x => F x ^ 2 / ‖x 1 - x 2‖) v✝;  l : v ≤ ∑ u ∈ range (nr s), N u ^ 2
    --> J : HI (fun x => RR ‖x.1 - x.2‖ * (∑ u ∈ range (nr s), N u * ∑ a ∈ range (M s), ∑ b ∈ range (M s), X s u a b * (ov o a x.1 * ov o b x.2)) ^ 2) v
    have I:=HI.sr (n:=nr s) fun m _=>(I m).cm (N m)
    --> I : HI (fun x => ∑ i ∈ range (nr s), N i * ((∑ a ∈ range (M s), ∑ b ∈ range (M s), X s i a b * (ov o a ↑x.1 * ov o b ↑x.2)) * f (x.1, x.2, z))) (∑ i ∈ range (nr s), N i * N i)
    obtain ⟨P,pc,e⟩:∃ P:Space×Space→ℝ,Continuous P∧∀ x y,∑ u∈range (nr s),N u*∑ a∈range (M s),∑ b∈range (M s),X s u a b*(ov o a x*ov o b y)=P (x,y):=⟨fun p=>∑ u∈range (nr s),N u*∑ a∈range (M s),∑ b∈range (M s),X s u a b*(ov o a p.1*ov o b p.2),by fun_prop,fun _ _=>rfl⟩
    simp only [←mul_assoc (N _),←sum_mul,e,←sq] at I J
    --> I : HI (fun x => P (↑x.1, ↑x.2) * f (x.1, x.2, z)) (∑ x ∈ range (nr s), N x ^ 2)
    --> J : HI (fun x => RR ‖x.1 - x.2‖ * P (x.1, x.2) ^ 2) v
    have a:=((ioo (R:=R) _ J.1).trans_le (setIntegral_le_integral J.1 (.of_forall fun x=>mul_nonneg (rp _).2.le (sq_nonneg _)))).trans_eq J.2
    --> a : ∫ (x : Ob R) (y : Ob R), RR ‖(↑x, ↑y).1 - (↑x, ↑y).2‖ * P ((↑x, ↑y).1, (↑x, ↑y).2) ^ 2 ≤ v
    have b:=(I.cm 2).le ((hoo (fun p=>f (p.1,p.2,z)^2*w (p.1.1-p.2.1)) (by fun_prop)).add (hoo (fun p=>RR ‖p.1.1-p.2.1‖*P (p.1,p.2)^2) (by fun_prop))) (.of_forall fun p=>by
      --> p : Ob R × Ob R
      --> ⊢ 2 * (P (↑p.1, ↑p.2) * f (p.1, p.2, z)) ≤ f (p.1, p.2, z) ^ 2 * w (↑p.1 - ↑p.2) + RR ‖↑p.1 - ↑p.2‖ * P (↑p.1, ↑p.2) ^ 2
      rw [we];refine (?_:∀ r a b:ℝ,0<r→2*(a*b)≤b^2*r⁻¹+r*a^2) _ _ _ (rp _).2
      --> ⊢ ∀ (r a b : ℝ), 0 < r → 2 * (a * b) ≤ b ^ 2 * r⁻¹ + r * a ^ 2
      intro r a b z;field_simp;/-> e✝ : ∀ (m : ℕ), ∑ a ∈ range (M s), ∑ b ∈ range (M s), X s m a b * (vv (oo R o) f a b) z✝ = N m;  I✝ : ∀ (m : ℕ), HI (fun p => (∑ a ∈ range (M s), ∑ b ∈ range (M s), X s m a b * (ov o a ↑p.1 * ov o b ↑p.2)) * f (p.1, p.2, z✝)) (N m);  I : HI (fun x => P (↑x.1, ↑x.2) * f (x.1, x.2, z✝)) (∑ x ∈ range (nr s), N x ^ 2);  r a b : ℝ;  z : 0 < r  ⊢ 2 * a * b * r ≤ b ^ 2 + a ^ 2 * r ^ 2 -/ nlinarith only [sq_nonneg (b-r*a)])
    --> b : 2 * ∑ x ∈ range (nr s), N x ^ 2 ≤ (∫ (x : Ob R) (y : Ob R), f ((x, y).1, (x, y).2, z) ^ 2 * w (↑(x, y).1 - ↑(x, y).2)) + ∫ (x : Ob R) (y : Ob R), RR ‖↑(x, y).1 - ↑(x, y).2‖ * P (↑(x, y).1, ↑(x, y).2) ^ 2
    dsimp only at a b;/-> a : ∫ (x : Ob R) (y : Ob R), RR ‖↑x - ↑y‖ * P (↑x, ↑y) ^ 2 ≤ v;  b : 2 * ∑ x ∈ range (nr s), N x ^ 2 ≤ (∫ (x : Ob R) (y : Ob R), f (x, y, z) ^ 2 * w (↑x - ↑y)) + ∫ (x : Ob R) (y : Ob R), RR ‖↑x - ↑y‖ * P (↑x, ↑y) ^ 2 -/ linarith only [a,b,l]
  --> ⊢ ∀ x ∈ range (nx s), x ∉ range (nr s) → (∑ a ∈ range (M s), ∑ b ∈ range (M s), X s x a b * (vv (oo R o) f a b) z) ^ 2 = 0
  intro m a b
  --> m : ℕ;  a : m ∈ range (nx s);  b : m ∉ range (nr s)
  --> ⊢ (∑ a ∈ range (M s), ∑ b ∈ range (M s), X s m a b * (vv (oo R o) f a b) z) ^ 2 = 0
  rw [mem_range] at a b
  --> a : m < nx s;  b : ¬m < nr s
  have s1:s=1:=ax.1.resolve_right (by omega)
  have I:=vvi o f z (M s) (X s m)
  --> I : HI (fun p => (∑ a ∈ range (M s), ∑ b ∈ range (M s), X s m a b * (ov o a ↑p.1 * ov o b ↑p.2)) * f (p.1, p.2, z)) (∑ a ∈ range (M s), ∑ b ∈ range (M s), X s m a b * (vv (oo R o) f a b) z)
  have J:=io2 (R:=R) (fun p=>(∑ a∈range (M s),∑ b∈range (M s),X s m a b*(ov o a p.1*ov o b p.2))*F ![z,p.1,p.2]) (by fun_prop) fun x y o=>mul_eq_zero_of_right _ (o.elim (n.v ![z,x,y] 1) (n.v ![z,x,y] 2))
  --> J : HI (fun p => (∑ a ∈ range (M s), ∑ b ∈ range (M s), X s m a b * (ov o a p.1 * ov o b p.2)) * F ![↑z, p.1, p.2]) (∫ (x : Ob R) (y : Ob R), (∑ a ∈ range (M s), ∑ b ∈ range (M s), X s m a b * (ov o a (↑x, ↑y).1 * ov o b (↑x, ↑y).2)) * F ![↑z, (↑x, ↑y).1, (↑x, ↑y).2])
  have e:=(integral_prod _ I.1).symm.trans I.2
  --> e : ∫ (x : Ob R) (y : Ob R), (∑ a ∈ range (M s), ∑ b ∈ range (M s), X s m a b * (ov o a ↑(x, y).1 * ov o b ↑(x, y).2)) * f ((x, y).1, (x, y).2, z) = ∑ a ∈ range (M s), ∑ b ∈ range (M s), X s m a b * (vv (oo R o) f a b) z
  simp only [U] at e;dsimp only at J;rw [e] at J
  --> J : HI … (∑ a ∈ range (M s), ∑ b ∈ range (M s), X s m a b * (vv (oo R o) f a b) z)
  --> e : ∫ (x : Ob R) (y : Ob R), (∑ x_1 ∈ range (M s), ∑ x_2 ∈ range (M s), X s m x_1 x_2 * (ov o x_1 ↑x * ov o x_2 ↑y)) * F ![↑z, ↑x, ↑y] = …
  obtain ⟨t,T⟩:=rfx z
  --> t : ℝ;  T : rf t ↑z = ↑z
  have q (x y):∑ a∈range (M s),∑ b∈range (M s),X s m a b*(ov o a x*ov o b y)=(∑ a∈range (M s),AX s ((m-nr s)/3) a*ov o a x)*∑ a∈range (M s),AX s ((m-nr s)%3) a*ov o a y := by
    rw [sum_mul_sum];/-> ⊢ … = ∑ i ∈ range (M s), ∑ j ∈ range (M s), AX s ((m - nr s) / 3) i * ov o i x * (AX s ((m - nr s) % 3) j * ov o j y) -/ exact sum_congr rfl fun _ _=>sum_congr rfl fun _ _=>by rw [X,if_neg b];/-> x✝² : x✝³ ∈ range (M s);  x✝ : x✝¹ ∈ range (M s)  ⊢ AX s ((m - nr s) / 3) x✝³ * AX s ((m - nr s) % 3) x✝¹ * (ov o x✝³ x * ov o x✝¹ y) = AX s ((m - nr s) / 3) x✝³ * ov o x✝³ x * (AX s ((m - nr s) % 3) x✝¹ * ov o x✝¹ y) -/ ring
  have r (x y):F ![z,rf t x,rf t y]= -F ![z,x,y] := by
    have:=sy t ![z,x,y];rw [←v3 (_∘_)] at this;/-> this : F ![(rf t ∘ ![↑z, x, y]) 0, (rf t ∘ ![↑z, x, y]) 1, (rf t ∘ ![↑z, x, y]) 2] = (-1) ^ s * F ![↑z, x, y] -/ simpa [T,s1] using this
  have:=(J.comp (β:=Space×Space) ((mrf t).prod (mrf t))).2.symm.trans (Eq.trans (icg fun p=>by simp only [q,Prod.map_fst,Prod.map_snd,axi (o:=ov o) h.g ax,r];ring) (J.cm (-1)).2)
  --> this : ∑ a ∈ range (M s), ∑ b ∈ range (M s), X s m a b * (vv (oo R o) f a b) z = -1 * ∑ a ∈ range (M s), ∑ b ∈ range (M s), X s m a b * (vv (oo R o) f a b) z
  rw [sq_eq_zero_iff];/-> ⊢ ∑ a ∈ range (M s), ∑ b ∈ range (M s), X s m a b * (vv (oo R o) f a b) z = 0 -/ linarith only [this]
structure All (s:ℕ):Prop where
  r:okR 3000000
  a1:ok1a s
  k1:ok1 s
  a2:ok2a s
  ax:okax s
  sy:oksym s
  a3:ok3a s
  b3:ok3b s
  z:okz s
  k2:ok2 s
lemma low0 (A:All s) (n:Ni R F) (sy:∀ t x,F (rf t∘x)=(-1)^s*F x) (db:Db fun x y z=>F ![x,y,z]) {D:Fin 3→Fin 3→X3→ℝ} (d:∀ i k,Ni R (D i k)) (l:∀ i k,LD (Pi.single i (ek k)) F (D i k)) (N:HI (fun x=>F x^2) 1):∃ v,-e0 s≤v∧HI (fun x=>(∑ i,hh s (F x) (D i · x) (x i))+(F x^2/‖x 0-x 1‖+F x^2/‖x 1-x 2‖+F x^2/‖x 2-x 0‖)) v := by
  obtain ⟨o,h⟩:=orb A.a1 A.k1
  --> o : ℕ → ↥GS;  h : Orb s o
  have fc:=n.c
  --> fc : Continuous F
  have C (i j) (z:i≠j):HI (fun x=>F x^2/‖x i-x j‖) (∫ x,F x^2/‖x i-x j‖):=⟨n.gd.sq.d2 i j z,rfl⟩
  have C0:=C 0 1 (by decide);have C1:=C 1 2 (by decide)
  --> C0 : HI (fun x => F x ^ 2 / ‖x 0 - x 1‖) (∫ (x : X3), F x ^ 2 / ‖x 0 - x 1‖)
  --> C1 : HI (fun x => F x ^ 2 / ‖x 1 - x 2‖) (∫ (x : X3), F x ^ 2 / ‖x 1 - x 2‖)
  have cv (x:X3) (a b c):x∘![a,b,c]=![x a,x b,x c]:=(v3 _).symm
  have d1:∀ a b c,F ![a,b,c]= -F ![b,a,c]:=db.1
  have d2:∀ a b c,F ![a,b,c]=F ![c,b,a]+F ![a,c,b]:=db.2
  have C2:HI (fun x=>F x^2/‖x 2-x 0‖) _:=(C1.comp (mpm ![1,0,2])).cg (fun x=>by simp only [cv,Matrix.cons_val];rw [d1,v3,neg_sq,norm_sub_rev]) rfl
  --> C2 : HI (fun x => F x ^ 2 / ‖x 2 - x 0‖) (∫ (x : X3), F x ^ 2 / ‖x 1 - x 2‖)
  refine ⟨_,?_,(HI.sum fun i _=>ihh n (d i) s i).add ((C0.add C1).add C2)⟩
  --> ⊢ -e0 s ≤ (∑ i, ∫ (x : X3), …) + (((∫ (x : X3), F x ^ 2 / ‖x 0 - x 1‖) + ∫ (x : X3), F x ^ 2 / ‖x 1 - x 2‖) + ∫ (x : X3), F x ^ 2 / ‖x 1 - x 2‖)
  have pq:al^2+be^2=4∧al*be= -1 := by
    have a:=sq_sqrt (show (0:ℝ)≤2 by norm_num);have b:=sq_sqrt (show (0:ℝ)≤6 by norm_num)
    --> a : √2 ^ 2 = 2;  b : √6 ^ 2 = 6
    unfold al be;/-> ⊢ ((√2 + √6) / 2) ^ 2 + ((√2 - √6) / 2) ^ 2 = 4 ∧ (√2 + √6) / 2 * ((√2 - √6) / 2) = -1 -/ constructor <;> linarith only [a,b]
  let u:C(Ob R×Ob R×Ob R,ℝ):=⟨fun p=>F ![p.1,p.2.1,p.2.2],by fun_prop⟩
  let f:C(Ob R×Ob R×Ob R,ℝ):=⟨fun p=>al*F ![p.1,p.2.2,p.2.1]+be*F ![p.2.1,p.2.2,p.1],by fun_prop⟩
  have du:Db fun x y z=>u (x,y,z):=⟨fun a b c=>d1 a b c,fun a b c=>d2 a b c⟩
  have t3:=three (o:=oo R o) (u:=u) (h:=ole h) (d:=dd s) (e:=e0 s) (e0:=A.a3.1) (d0:=fun a z=>A.a3.2.1 a (mem_range.1 z)) (D:=du) (pq:=pq) (f:=f) (hf:=fun _ _ _=>rfl) (T:=range (nx s)) (X:=X s) (H:=ppq A.a3 A.k2)
  have T:=tti (o:=o) n u fun _ _ _=>rfl
  --> T : ∀ (a b c : ℕ), HI (fun x => ov o a (x 0) * ov o b (x 1) * ov o c (x 2) * F x) (tt (oo R o) u a b c)
  have p3:=ppp A.b3 A.k2 A.z (tdb (o:=oo R o) (u:=u) du) fun a a' b b' c c'=>by
    --> a : ℕ;  a' : a < M s;  b : ℕ;  b' : b < M s;  c : ℕ;  c' : c < M s
    --> ⊢ ((ox s a + ox s b + ox s c + s) % 2 = 1 → tt (oo R o) u a b c = 0) ∧ ((oy s a + oy s b + oy s c + s) % 2 = 1 → tt (oo R o) u a b c = 0) ∧ tt (oo R o) u a b c = (-1) ^ s * sg s a * sg s b * sg s c * tt (oo R o) u (os s a) (os s b) (os s c)
    have O:=osy (o:=ov o) h.g A.sy h.inj
    --> O : ∀ a < M s, ∀ (x : Space), ov o a (rf π x) = (-1) ^ ox s a * ov o a x ∧ ov o a (rf 0 x) = (-1) ^ oy s a * ov o a x ∧ ov o a (rf (π / 2) x) = sg s a * ov o (os s a) x
    have z (i j k:ℕ) (t:ℝ) (e:t=(-1)^s*(-1)^i*(-1)^j*(-1)^k*t) (p:(i+j+k+s)%2=1):t=0 := by
      simp only [←pow_add] at e;rw [Odd.neg_one_pow (Nat.odd_iff.2 (by omega))] at e;/-> e : t = -1 * t -/ linarith only [e]
    exact ⟨z _ _ _ _ (tsy sy π (O a a' ·|>.1) (O b b' ·|>.1) (O c c' ·|>.1) (T _ _ _) (T _ _ _)),z _ _ _ _ (tsy sy 0 (O a a' ·|>.2.1) (O b b' ·|>.2.1) (O c c' ·|>.2.1) (T _ _ _) (T _ _ _)),tsy sy (π/2) (O a a' ·|>.2.2) (O b b' ·|>.2.2) (O c c' ·|>.2.2) (T _ _ _) (T _ _ _)⟩
  --> p3 : 0 ≤ (S3 (M s) fun a b c => (dd s a + dd s b + dd s c + e0 s) * tt (oo R o) u a b c ^ 2) + ∑ m ∈ range (nx s), ∑ k ∈ range (M s), (∑ a ∈ range (M s), ∑ b ∈ range (M s), XT s m a b * tt (oo R o) u a k b) ^ 2
  have t2:=two (R:=R) (F:=fun x=>al*F ![x 1,x 0,x 2]+be*F ![x 2,x 0,x 1]) h ⟨A.r,A.a2,fun m z=>(A.a1.2.1 m z).2.2.2⟩ A.k2 A.ax ⟨by fun_prop,fun x i z=>by
    --> x : X3;  i : Fin 3;  z : R < ‖x i‖  ⊢ al * F ![x 1, x 0, x 2] + be * F ![x 2, x 0, x 1] = 0
    have a:=(n.p ![1,0,2] (by decide)).v x i z;have b:=(n.p ![2,0,1] (by decide)).v x i z
    --> a : F (x ∘ ![1, 0, 2]) = 0;  b : F (x ∘ ![2, 0, 1]) = 0
    simp only [cv] at a b;simp [a,b]⟩ (fun t x=>by
    --> t : ℝ;  x : Fin 3 → Space
    --> ⊢ al * F ![(rf t ∘ x) 1, (rf t ∘ x) 0, (rf t ∘ x) 2] + be * F ![(rf t ∘ x) 2, (rf t ∘ x) 0, (rf t ∘ x) 1] = (-1) ^ s * (al * F ![x 1, x 0, x 2] + be * F ![x 2, x 0, x 1])
    have this (a b c):F ![rf t a,rf t b,rf t c]=(-1)^s*F ![a,b,c]:=(congrArg F (v3 (rf t∘![a,b,c]))).trans (sy t _)
    simp only [Function.comp_apply,this];ring) f (fun _ _ _=>rfl) ((((C0.comp (mpm ![1,2,0])).add ((C2.comp (mpm ![1,0,2])).cm (al^2-1))).add ((C2.comp (mpm ![2,0,1])).cm (3-al^2))).cg (fun x=>by
    --> x : X3
    --> ⊢ F (x ∘ ![1, 2, 0]) ^ 2 / ‖(x ∘ ![1, 2, 0]) 0 - (x ∘ ![1, 2, 0]) 1‖ + (al ^ 2 - 1) * (F (x ∘ ![1, 0, 2]) ^ 2 / ‖(x ∘ ![1, 0, 2]) 2 - (x ∘ ![1, 0, 2]) 0‖) + (3 - al ^ 2) * (F (x ∘ ![2, 0, 1]) ^ 2 / ‖(x ∘ ![2, 0, 1]) 2 - (x ∘ ![2, 0, 1]) 0‖) = (al * F ![x 1, x 0, x 2] + be * F ![x 2, x 0, x 1]) ^ 2 / ‖x 1 - x 2‖
    simp only [cv,Matrix.cons_val,norm_sub_rev (x 2)]
    --> ⊢ F ![x 1, x 2, x 0] ^ 2 / ‖x 1 - x 2‖ + (al ^ 2 - 1) * (F ![x 1, x 0, x 2] ^ 2 / ‖x 1 - x 2‖) + (3 - al ^ 2) * (F ![x 2, x 0, x 1] ^ 2 / ‖x 1 - x 2‖) = …
    rw [show F ![x 1,x 2,x 0]=F ![x 1,x 0,x 2]-F ![x 2,x 0,x 1] by linarith only [d2 (x 1) (x 0) (x 2)]]
    --> ⊢ (F ![x 1, x 0, x 2] - F ![x 2, x 0, x 1]) ^ 2 / ‖x 1 - x 2‖ + … + … = …
    linear_combination -((F ![x 2,x 0,x 1])^2/‖x 1-x 2‖)*pq.1-2*F ![x 2,x 0,x 1]*F ![x 1,x 0,x 2]/‖x 1-x 2‖*pq.2) rfl) 
  --> t2 : ∫ (z : Ob R), ∑ m ∈ range (nx s), (∑ a ∈ range (M s), ∑ b ∈ range (M s), X s m a b * (vv (oo R o) f a b) z) ^ 2 ≤ ((∫ (x : X3), F x ^ 2 / ‖x 0 - x 1‖) + (al ^ 2 - 1) * ∫ (x : X3), F x ^ 2 / ‖x 1 - x 2‖) + (3 - al ^ 2) * ∫ (x : X3), F x ^ 2 / ‖x 1 - x 2‖
  have o0:=one h n (d 0) 0 (l 0) ![0,1,2] (by decide) rfl u fun x y z=>by rw [cv];/-> x y z : Ob R  ⊢ u (x, y, z) = F ![![↑x, ↑y, ↑z] 0, ![↑x, ↑y, ↑z] 1, ![↑x, ↑y, ↑z] 2] -/ rfl
  --> o0 : ∑ a ∈ range (M s), dd s a * AA (oo R o) u a ≤ ∫ (x : X3), hh s (F x) (fun x_1 => D 0 x_1 x) (x 0)
  have o1:=one h n (d 1) 1 (l 1) ![2,0,1] (by decide) rfl (ro u) fun x y z=>by rw [cv];/-> x y z : Ob R  ⊢ (ro u) (x, y, z) = F ![![↑x, ↑y, ↑z] 2, ![↑x, ↑y, ↑z] 0, ![↑x, ↑y, ↑z] 1] -/ rfl
  --> o1 : ∑ a ∈ range (M s), dd s a * AA (oo R o) (ro u) a ≤ ∫ (x : X3), hh s (F x) (fun x_1 => D 1 x_1 x) (x 1)
  have o2:=one h n (d 2) 2 (l 2) ![1,2,0] (by decide) rfl (ro (ro u)) fun x y z=>by rw [cv];/-> x y z : Ob R  ⊢ (ro (ro u)) (x, y, z) = F ![![↑x, ↑y, ↑z] 1, ![↑x, ↑y, ↑z] 2, ![↑x, ↑y, ↑z] 0] -/ rfl
  --> o2 : ∑ a ∈ range (M s), dd s a * AA (oo R o) (ro (ro u)) a ≤ ∫ (x : X3), hh s (F x) (fun x_1 => D 2 x_1 x) (x 2)
  have nn:∫ x,∫ y,∫ z,u (x,y,z)^2=1:=(io3 (R:=R) (fun x=>F x^2) (by fun_prop) fun x i z=>by simp [n.v x i z]).2.symm.trans N.2
  rw [nn] at t3;simp only [mul_add (dd s _),sum_add_distrib] at t3
  simp only [S3,XT] at p3
  --> p3 : 0 ≤ ∑ x ∈ range (M s), ∑ x_1 ∈ range (M s), ∑ x_2 ∈ range (M s), (dd s x + dd s x_1 + dd s x_2 + e0 s) * tt (oo R o) u x x_1 x_2 ^ 2 + ∑ m ∈ range (nx s), ∑ k ∈ range (M s), (∑ a ∈ range (M s), ∑ b ∈ range (M s), (al * X s m a b + be * X s m b a) * tt (oo R o) u a k b) ^ 2
  rw [Fin.sum_univ_three];/-> ⊢ -e0 s ≤ (((∫ (x : X3), hh s (F x) (fun x_1 => D 0 x_1 x) (x 0)) + ∫ (x : X3), hh s (F x) (fun x_1 => D 1 x_1 x) (x 1)) + ∫ (x : X3), hh s (F x) (fun x_1 => D 2 x_1 x) (x 2)) + … -/ linarith only [t3,p3,t2,o0,o1,o2]
lemma low (A:All s) {ψ} (h:(Sys s).IsState ψ):lower s+5≤(Sys s).energy ψ := by
  have sy:=rfs h
  --> sy : ∀ (t : ℝ) (x : X3), ψ (rf t ∘ x) = (-1) ^ s * ψ x
  obtain ⟨c,k,⟨pa,sp,-⟩,N⟩:=h
  --> c : ContDiff ℝ (↑⊤) ψ;  k : HasCompactSupport ψ;  N : ∫ (x : Fin 3 → Space), ψ x ^ 2 = 1
  --> pa : (molecule 3 2 nuclei).Allowed ψ;  sp : PureSpin 2 ψ
  obtain ⟨p,P⟩:∃ p:X3,∀ i,p i=ez (-0.175):=⟨_,fun _=>rfl⟩
  obtain ⟨R,r⟩:=k.isCompact.isBounded.exists_norm_le
  --> R : ℝ;  r : ∀ x ∈ tsupport ψ, ‖x‖ ≤ R
  have out (x:X3) (i) (z:R+‖p‖<‖x i‖):x+p∉tsupport ψ:=fun q=>by linarith [r _ q,norm_le_pi_norm x i,norm_le_add_norm_add x p]
  have n:Ni (R+‖p‖) fun x=>ψ (x+p):=⟨c.continuous.comp (by fun_prop),fun x i z=>image_eq_zero_of_notMem_tsupport (f:=ψ) (out x i z)⟩
  have N:HI (fun x=>ψ (x+p)^2) 1:=⟨n.gd.sq.int,(integral_add_right_eq_self (fun x=>ψ x^2) p).trans N⟩
  obtain ⟨v,l,I⟩:=low0 A n (fun t x=>by
    --> t : ℝ;  x : Fin 3 → Space  ⊢ ψ (rf t ∘ x + p) = (-1) ^ s * ψ (x + p)
    rw [←sy t];congr 1;ext j i;fin_cases i <;> simp [rf,P,ez]) ⟨fun a b c=>by
    --> a b c : Space  ⊢ (fun x y z => ψ (![x, y, z] + p)) a b c = -(fun x y z => ψ (![x, y, z] + p)) b a c
    beta_reduce;rw [←pa 0 1 (by decide) (by decide)];congr 1;funext i;simp only [Function.comp_apply,Pi.add_apply,P];fin_cases i <;> rfl,fun a b c=>by
    --> a b c : Space
    --> ⊢ (fun x y z => ψ (![x, y, z] + p)) a b c = (fun x y z => ψ (![x, y, z] + p)) c b a + (fun x y z => ψ (![x, y, z] + p)) a c b
    beta_reduce;rw [sp 2 le_rfl (![a,b,c]+p),show univ.filter (fun i:Fin 3=>i.val<2)={0,1} by decide,sum_pair (by decide)]
    --> ⊢ ψ ((![a, b, c] + p) ∘ ⇑(Equiv.swap 0 2)) + ψ ((![a, b, c] + p) ∘ ⇑(Equiv.swap 1 2)) = ψ (![c, b, a] + p) + ψ (![a, c, b] + p)
    congr 2 <;> funext i <;> simp only [Function.comp_apply,Pi.add_apply,P] <;> fin_cases i <;> rfl⟩ (D:=fun i k x=>fderiv ℝ ψ (x+p) (Pi.single i (ek k))) (fun i k=>⟨((c.continuous_fderiv (by simp)).comp (by fun_prop)).clm_apply continuous_const,fun x i z=>by simp [fderiv_of_notMem_tsupport ℝ (out x i z)]⟩) (fun i k x=>by
    --> i k : Fin 3;  x : Fin 3 → Space
    --> ⊢ HasDerivAt (fun t => ψ (x + t • Pi.single i (ek k) + p)) ((fun x => (fderiv ℝ ψ (x + p)) (Pi.single i (ek k))) x) 0
    simp only [add_right_comm x _ p]
    --> ⊢ HasDerivAt (fun t => ψ (x + p + t • Pi.single i (ek k))) ((fderiv ℝ ψ (x + p)) (Pi.single i (ek k))) 0
    exact (c.differentiable (by simp) (x+p)).hasFDerivAt.hasLineDerivAt _) N
  --> v : ℝ;  l : -e0 s ≤ v
  --> I : HI (fun x => ∑ i, hh s (ψ (x + p)) (fun x_1 => (fderiv ℝ ψ (x + p)) (Pi.single i (ek x_1))) (x i) + (ψ (x + p) ^ 2 / ‖x 0 - x 1‖ + ψ (x + p) ^ 2 / ‖x 1 - x 2‖ + ψ (x + p) ^ 2 / ‖x 2 - x 0‖)) v
  have:=((I.add (N.cm (5-3*(3.611+delta s)))).comp (measurePreserving_sub_right volume p)).2
  --> this : ∫ (x : X3), ∑ i, hh s (ψ (x - p + p)) (fun x_1 => (fderiv ℝ ψ (x - p + p)) (Pi.single i (ek x_1))) ((x - p) i) + (ψ (x - p + p) ^ 2 / ‖(x - p) 0 - (x - p) 1‖ + ψ (x - p + p) ^ 2 / ‖(x - p) 1 - (x - p) 2‖ + ψ (x - p + p) ^ 2 / ‖(x - p) 2 - (x - p) 0‖) + (5 - 3 * (3.611 + delta s)) * ψ (x - p + p) ^ 2 = v + (5 - 3 * (3.611 + delta s)) * 1
  refine le_trans (by unfold lower;linarith only [l]) (this.symm.trans (icg fun x=>?_)).le
  --> x : X3
  --> ⊢ ∑ i, hh s (ψ (x - p + p)) (fun x_1 => (fderiv ℝ ψ (x - p + p)) (Pi.single i (ek x_1))) ((x - p) i) + (ψ (x - p + p) ^ 2 / ‖(x - p) 0 - (x - p) 1‖ + ψ (x - p + p) ^ 2 / ‖(x - p) 1 - (x - p) 2‖ + ψ (x - p + p) ^ 2 / ‖(x - p) 2 - (x - p) 0‖) + (5 - 3 * (3.611 + delta s)) * ψ (x - p + p) ^ 2 = kinetic (Sys s).mass ψ x + (Sys s).potential x * ψ x ^ 2
  have e:ez (-0.175)+ez 1.4=ez 1.225:=by ext i;/-> i : Fin 3  ⊢ (ez (-0.175) + ez 1.4).ofLp i = (ez 1.225).ofLp i -/ fin_cases i <;> norm_num [ez]
  change _=(∑ i,∑ k,fderiv ℝ ψ x (Pi.single i (ek k))^2/(2*1))+pot x*ψ x^2
  --> ⊢ … = ∑ i, ∑ k, (fderiv ℝ ψ x) (Pi.single i (ek k)) ^ 2 / (2 * 1) + pot x * ψ x ^ 2
  simp only [pot1,hh,sub_add_cancel,Pi.sub_apply,P,sub_sub_sub_cancel_right,sub_zero]
  simp only [sub_sub,e,Fin.sum_univ_three];ring
end Tw

end
lemma encl [Lo.OK] (s) (h:s<2) (A:Tw.All s) (u:okup s):Numerics.lower s+5≤(Sys s).groundEnergy ∧ (Sys s).groundEnergy≤Numerics.upper s := by
  obtain ⟨φ,a,b⟩:=Up.upp s h u
  --> φ : (Fin 3 → Space) → ℝ;  a : (Sys s).IsState φ;  b : (Sys s).energy φ ≤ Numerics.upper s
  have l:∀ e∈(Sys s).energy '' {ψ | (Sys s).IsState ψ},Numerics.lower s+5≤e := by
    rintro _ ⟨ψ,p,rfl⟩;/-> ψ : (Fin 3 → Space) → ℝ;  p : ψ ∈ {ψ | (Sys s).IsState ψ}  ⊢ Numerics.lower s + 5 ≤ (Sys s).energy ψ -/ exact Tw.low A p
  exact ⟨le_csInf ⟨_,φ,a,rfl⟩ l,(csInf_le ⟨_,l⟩ ⟨φ,a,rfl⟩).trans b⟩
set_option maxHeartbeats 2000000
set_option maxRecDepth 10000
theorem main : Facts → Claim (16.1428732) ∧ ¬Claim (16.2139271) :=
 by
  rintro ⟨w,⟨u1,u2,r⟩,a1,a2,a3,a4,a5,a6,a7,a8,a9,a0,b1,b2,b3,b4,b5,b6,b7,b8,b9,b0,e,⟨x1,x2⟩,y1,y2⟩
  --> w : Numerics.wn 0 = 1 ∧ Numerics.wc 0 0 = 1 ∧ Numerics.wa 0 0 = 0
  --> r : 0 < Numerics.rn ∧ 0 ≤ Numerics.rc 0 ∧ (∀ u < Numerics.rn, Numerics.rc u * Numerics.ra u ≤ 0 ∧ -0.1 ≤ Numerics.ra u) ∧ (∀ i < 3000000, ↑(i + 1) / 50000 ≤ Numerics.RR (↑i / 50000)) ∧ 0 ≤ Numerics.RR 0 ∧ 1 ≤ -Numerics.rc 0 * Numerics.ra 0 * (3000000 / 50000)
  --> a2 : (Numerics.psd (Numerics.M 0) fun i j => Numerics.LLt 0 i j - Numerics.G_0 i j) ∧ (∀ c < 2, Numerics.psd 5 fun i j => -Numerics.G_0 (Numerics.M 0 + (5 * c + i)) (3 * Numerics.n1 0 + (5 * c + j)) - Numerics.kd i j) ∧ Numerics.psd (Numerics.n1 0) fun a b => Numerics.F_0 a b
  --> a4 : (0 = 1 ∨ Numerics.nx 0 = Numerics.nr 0) ∧ Numerics.nr 0 ≤ Numerics.nx 0 ∧ ∀ t < Numerics.an 0, ∀ r < Numerics.ah 0 t + 1, Numerics.am 0 t r < Numerics.M 0 ∧ Numerics.pe 0 (Numerics.am 0 t r) = Numerics.ae 0 t ∧ Numerics.px 0 (Numerics.am 0 t r) = 2 * r ∧ Numerics.py 0 (Numerics.am 0 t r) = 2 * (Numerics.ah 0 t - r) ∧ Numerics.pz 0 (Numerics.am 0 t r) = Numerics.ak 0 t
  --> a8 : ∀ p < Numerics.nz 0, Numerics.zm 0 p < Numerics.nx 0 ∧ Numerics.zk 0 p < Numerics.M 0 ∧ ∀ q < Numerics.nz 0, p = q ∨ ¬(Numerics.zm 0 p = Numerics.zm 0 q ∧ Numerics.zk 0 p = Numerics.zk 0 q)
  --> a9 : (Numerics.psd (Numerics.nr 0) fun i j => Numerics.kd i j - ∑ u ∈ Finset.range (Numerics.nr 0), ∑ v ∈ Finset.range (Numerics.nr 0), Numerics.W 0 i u * Numerics.W 0 j v * Numerics.K_0 u v) ∧ (Numerics.psd (Numerics.n2 0) fun i j => Numerics.F2_0 i j) ∧ Numerics.psd (Numerics.n3 0) fun i j => Numerics.F3_0 i j
  --> a0 : (∀ n < 12 * Numerics.un 0, (∀ i < 3, ∀ j < 3, Numerics.uA 0 n i j = Numerics.uA 0 n j i) ∧ Numerics.psd 3 fun i j => Numerics.uA 0 n i j - Numerics.kd i j / 1000) ∧ ∑ n ∈ Finset.range (12 * Numerics.un 0), Numerics.row_0 n < 0
  --> b2 : (Numerics.psd (Numerics.M 1) fun i j => Numerics.LLt 1 i j - Numerics.G_1 i j) ∧ (∀ c < 2, Numerics.psd 5 fun i j => -Numerics.G_1 (Numerics.M 1 + (5 * c + i)) (3 * Numerics.n1 1 + (5 * c + j)) - Numerics.kd i j) ∧ Numerics.psd (Numerics.n1 1) fun a b => Numerics.F_1 a b
  --> b4 : (1 = 1 ∨ Numerics.nx 1 = Numerics.nr 1) ∧ Numerics.nr 1 ≤ Numerics.nx 1 ∧ ∀ t < Numerics.an 1, ∀ r < Numerics.ah 1 t + 1, Numerics.am 1 t r < Numerics.M 1 ∧ Numerics.pe 1 (Numerics.am 1 t r) = Numerics.ae 1 t ∧ Numerics.px 1 (Numerics.am 1 t r) = 2 * r ∧ Numerics.py 1 (Numerics.am 1 t r) = 2 * (Numerics.ah 1 t - r) ∧ Numerics.pz 1 (Numerics.am 1 t r) = Numerics.ak 1 t
  --> b8 : ∀ p < Numerics.nz 1, Numerics.zm 1 p < Numerics.nx 1 ∧ Numerics.zk 1 p < Numerics.M 1 ∧ ∀ q < Numerics.nz 1, p = q ∨ ¬(Numerics.zm 1 p = Numerics.zm 1 q ∧ Numerics.zk 1 p = Numerics.zk 1 q)
  --> b9 : (Numerics.psd (Numerics.nr 1) fun i j => Numerics.kd i j - ∑ u ∈ Finset.range (Numerics.nr 1), ∑ v ∈ Finset.range (Numerics.nr 1), Numerics.W 1 i u * Numerics.W 1 j v * Numerics.K_1 u v) ∧ (Numerics.psd (Numerics.n2 1) fun i j => Numerics.F2_1 i j) ∧ Numerics.psd (Numerics.n3 1) fun i j => Numerics.F3_1 i j
  --> b0 : (∀ n < 12 * Numerics.un 1, (∀ i < 3, ∀ j < 3, Numerics.uA 1 n i j = Numerics.uA 1 n j i) ∧ Numerics.psd 3 fun i j => Numerics.uA 1 n i j - Numerics.kd i j / 1000) ∧ ∑ n ∈ Finset.range (12 * Numerics.un 1), Numerics.row_1 n < 0
  --> e : Numerics.eps 1 ≤ 1e-6 ∧ Numerics.eps 2 ≤ 1e-5;  x1 : Numerics.upper 0 ≤ -45.7367057
  --> x2 : -50.7921454 ≤ Numerics.lower 0
  --> y1 : Numerics.upper 1 ≤ -29.5782184 ∧ -34.5938325 ≤ Numerics.lower 1;  y2 : True
  have:Lo.OK:=⟨u1,u2,w.1,w.2.1,w.2.2,e⟩
  have A:=encl 0 (by decide) ⟨r,a1,a2,a3,a4,a5,a6,a7,a8,a9⟩ a0
  --> A : Numerics.lower 0 + 5 ≤ (Sys 0).groundEnergy ∧ (Sys 0).groundEnergy ≤ Numerics.upper 0
  have B:=encl 1 (by decide) ⟨r,b1,b2,b3,b4,b5,b6,b7,b8,b9⟩ b0
  --> B : Numerics.lower 1 + 5 ≤ (Sys 1).groundEnergy ∧ (Sys 1).groundEnergy ≤ Numerics.upper 1
  have q:quantity=(Sys 1).groundEnergy-(Sys 0).groundEnergy := by
    simp only [quantity,Sys,states,reference,pow_one,pow_zero]
  simp only [Claim,q,not_le]
  --> ⊢ 16.1428732 ≤ (Sys 1).groundEnergy - (Sys 0).groundEnergy ∧ (Sys 1).groundEnergy - (Sys 0).groundEnergy < 16.2139271
  constructor <;> linarith only [A.1,A.2,B.1,B.2,x1,x2,y1,y2]
```
